# Energy of LiN⁶⁺ with its nuclei 2.1 bohr apart: bounds proved in Lean

## Problem

I want rigorous lower and upper bounds on the ground-state energy of LiN⁶⁺ with its nuclei 2.1 bohr apart, in hartree. It has 4 electrons, whose total spin is free. The Hamiltonian is the nonrelativistic Coulomb one, with fixed point nuclei, and the energy includes their repulsion. The Lean file below gives their positions in bohr.

## Result

The exact value is between -49.932617 and -49.926816. The bounds differ by 0.012% of the size of the lower one.

## The claim in Lean 4

```lean
import Mathlib

open MeasureTheory

abbrev Space := EuclideanSpace ℝ (Fin 3)

/-- `N` quantum particles: their masses, their potential energy, and a condition on their wave function. -/
structure Particles (N : ℕ) where
  mass : Fin N → ℝ
  potential : (Fin N → Space) → ℝ
  Allowed : ((Fin N → Space) → ℝ) → Prop

def Particles.IsState {N : ℕ} (S : Particles N) (ψ : (Fin N → Space) → ℝ) : Prop :=
  ContDiff ℝ (⊤ : ℕ∞) ψ ∧ HasCompactSupport ψ ∧ S.Allowed ψ ∧ ∫ x, ψ x ^ 2 = 1

noncomputable def kinetic {N : ℕ} (mass : Fin N → ℝ) (ψ : (Fin N → Space) → ℝ)
    (x : Fin N → Space) : ℝ :=
  ∑ i, ∑ k, fderiv ℝ ψ x (Pi.single i (EuclideanSpace.single k 1)) ^ 2 / (2 * mass i)

noncomputable def Particles.energy {N : ℕ} (S : Particles N) (ψ : (Fin N → Space) → ℝ) : ℝ :=
  ∫ x, (kinetic S.mass ψ x + S.potential x * ψ x ^ 2)

noncomputable def Particles.groundEnergy {N : ℕ} (S : Particles N) : ℝ :=
  sInf (S.energy '' {ψ | S.IsState ψ})

/-- The Pauli principle for electrons, of which the first `up` have spin up and the rest spin down. -/
def Pauli {N : ℕ} (up : ℕ) (ψ : (Fin N → Space) → ℝ) : Prop :=
  ∀ i j : Fin N, i ≠ j → (i.val < up ↔ j.val < up) → ∀ x, ψ (x ∘ Equiv.swap i j) = -ψ x

/-- The Coulomb energy of electrons at `x`, among nuclei given as (charge, position). -/
noncomputable def coulomb {N : ℕ} (nuclei : List (ℝ × Space)) (x : Fin N → Space) : ℝ :=
  ∑ i, ((∑ j ∈ Finset.Iio i, 1 / ‖x i - x j‖) - (nuclei.map fun n => n.1 / ‖x i - n.2‖).sum)

/-- The Coulomb repulsion of the nuclei, with each pair counted once. -/
noncomputable def nuclearRepulsion : List (ℝ × Space) → ℝ
  | [] => 0
  | n :: rest => (rest.map fun m => n.1 * m.1 / ‖n.2 - m.2‖).sum + nuclearRepulsion rest

/-- `N` electrons, `up` of them with spin up, among fixed nuclei. -/
noncomputable def molecule (N up : ℕ) (nuclei : List (ℝ × Space)) : Particles N where
  mass _ := 1
  potential x := coulomb nuclei x + nuclearRepulsion nuclei
  Allowed := Pauli up

/-- The same particles, with a further condition on their wave function. -/
def Particles.restrict {N : ℕ} (S : Particles N) (P : ((Fin N → Space) → ℝ) → Prop) : Particles N :=
  { S with Allowed := fun ψ => S.Allowed ψ ∧ P ψ }

/-- The same particles, with `V` added to their potential energy. -/
def Particles.perturb {N : ℕ} (S : Particles N) (V : (Fin N → Space) → ℝ) : Particles N :=
  { S with potential := fun x => S.potential x + V x }

/-- The energy levels, by the min-max principle. They are counted from 0, with multiplicity. -/
noncomputable def Particles.level {N : ℕ} (S : Particles N) (k : ℕ) : ℝ :=
  sInf {E | ∃ ψ : Fin (k + 1) → (Fin N → Space) → ℝ, ∀ c : Fin (k + 1) → ℝ, ∑ a, c a ^ 2 = 1 →
    S.IsState (∑ a, c a • ψ a) ∧ S.energy (∑ a, c a • ψ a) ≤ E}

noncomputable def mean {N : ℕ} (f ψ : (Fin N → Space) → ℝ) : ℝ :=
  ∫ x, f x * ψ x ^ 2

/-- The value of `A` in the ground state, or its least value if there are several: the lower limit of
`A ψ` as the energy of `ψ` tends to the lowest. -/
noncomputable def Particles.groundValue {N : ℕ} (S : Particles N) (A : ((Fin N → Space) → ℝ) → ℝ) : ℝ :=
  sSup {a | ∃ ε > 0, ∀ ψ, S.IsState ψ → S.energy ψ ≤ S.groundEnergy + ε → a ≤ A ψ}

noncomputable def nuclei : List (ℝ × Space) :=
  [(7, !₂[0, 0, -0.63]), (3, !₂[0, 0, 1.47])]

noncomputable def quantity : ℝ :=
  (molecule 4 2 nuclei).groundEnergy

def Claim (bound : ℝ) : Prop :=
  bound ≤ quantity
```

## Numerical facts

These assertions were checked in ball arithmetic. The proof assumes them, as the proposition `Facts` about exact real numbers, with their definitions in the namespace `Numerics`. A body of `...` stands for an array in the certificate.

```python
def dM() -> Nat: ...
M = dM()
def dn() -> Nat: ...
n = dn()
def dn1() -> Nat: ...
n1 = dn1()
def dN1() -> Nat: ...
N1 = dN1()
def dN4() -> Nat: ...
N4 = dN4()
def ln(l: Nat) -> Nat: ...
def nr(k: Nat) -> Nat: ...
def ri(k: Nat, b: Nat) -> Nat: ...
def rA(a: Nat, b: Nat) -> Nat: ...
def rB(a: Nat, b: Nat) -> Nat: ...
def need(t: Nat, a: Nat, b: Nat) -> Nat: ...
def blo(p: Nat, r: Nat, a: Nat) -> Nat: ...
def bln(p: Nat, r: Nat, a: Nat) -> Nat: ...
def da(i: Nat) -> Real: ...
def px(i: Nat, k: Nat) -> Real: ...
def C0(p: Nat, a: Nat) -> Real: ...
def dT(i: Nat, a: Nat) -> Real: ...
def dU(k: Nat, i: Nat, j: Nat) -> Real: ...
def dY(k: Nat, i: Nat, j: Nat) -> Real: ...
def F(p: Nat, q: Nat) -> Real: ...
def d2(l: Nat, i: Nat, f: Nat) -> Real: ...
def Xi(k: Nat, a: Nat, b: Nat) -> Real: ...
def dX(a: Nat, b: Nat) -> Real: ...
def Ph(k: Nat, j: Nat, l: Nat) -> Real: ...
def dt(i: Nat, j: Nat, k: Nat, l: Nat) -> Real: ...
def dZ(k: Nat, a: Nat, b: Nat) -> Real: ...
def RA(p: Nat, q: Nat) -> Real: ...
def RB(p: Nat, q: Nat) -> Real: ...
def par(i: Nat) -> Real: ...
def L4(g: Nat, i: Nat, j: Nat) -> Real: ...
def s4(g: Nat, i: Nat) -> Real: ...
def c4(g: Nat) -> Real: ...
E0 = -49.932617
E1 = -49.926816
na = par(4)
dv = par(0)
dc = par(1)
lam = par(2)
gam = par(3)
nb = par(5)
assert 2 <= M and M <= N1 and 14 <= N1 and n <= n1
assert 0 < dv and 0 < dc and 0 <= lam and 0 < gam and 0 <= na and 0 <= nb
def dl(i: Nat, j: Nat) -> Real:
    return 1 if i == j else 0
def p32(x: Real) -> Real:
    return x*sqrt(x)
spi = sqrt(pi)/2
def bz(x: Real) -> Real:
    r = sqrt(x)
    return boys(0,x) if x < 0.00010123 else spi*erf(r)/r
def kV(s: Real, z: Real) -> Real:
    return 2/sqrt(pi*s)*bz(z/s)
def kP(s: Real, z: Real, a: Real, b: Real, c: Real) -> Real:
    return 2/sqrt(pi*s)*(a*boys(0,z/s)+b*boys(1,z/s)+c*boys(2,z/s))
def kR(s: Real, z: Real) -> Real:
    return 2/sqrt(pi*s)*((s/2+z)*bz(z/s)+s/2*exp(-(z/s)))
def kQ(s: Real, zz: Real, w: Real, x: Real, uu: Real, uz: Real) -> Real:
    return kP(s,zz,1.5*w+uu,-1.5*x*x/s-2*x*uz/s,x*x*zz/(s*s))
def kA(th: Real, Z: Real, m: Real, a: Real, w: Real, uu: Real, s: Real, zz: Real) -> Real:
    return th*(3*a-3*w-2*uu)+m-Z*kV(s,zz)
def kAA(th: Real, Z: Real, m: Real, a: Real, b: Real, w: Real, v: Real, c: Real, x: Real, y: Real, s: Real, uu: Real, vv: Real, uv: Real, uz: Real, vz: Real, zz: Real) -> Real:
    p = 3*th*a+m
    q = 3*th*b+m
    e = 1.5*w+uu
    f = 1.5*v+vv
    return p*q-2*th*(q*e+p*f)+4*th*th*(e*f+1.5*c*c+2*c*uv)-Z*kP(s,zz,p+q-2*th*(e+f),th*(3*(x*x+y*y)+4*(x*uz+y*vz))/s,-2*th*(x*x+y*y)*zz/(s*s))+Z*Z*(2/s*exp(-(zz/s))*boys(0,-(zz/s)))
def np() -> Nat: ...
@table(np())
def pa(i: Nat) -> Real:
    return da(i) if 0 < da(i) else 1
@table(np(),3)
def pb(i: Nat, k: Nat) -> Real:
    return pa(i)*px(i,k)
@table(np())
def pc(i: Nat) -> Real:
    return -pa(i)*(px(i,0)**2+px(i,1)**2+px(i,2)**2)
def o1(a: Real, x: Real, y: Real, z: Real, c: Real) -> Real:
    return p32(pi/a)*exp((x*x+y*y+z*z)/a+c)
@table(np(),np())
def S1(i: Nat, j: Nat) -> Real:
    return o1(pa(i)+pa(j),pb(i,0)+pb(j,0),pb(i,1)+pb(j,1),pb(i,2)+pb(j,2),pc(i)+pc(j))
@table(n1,n1,3)
def mm(i: Nat, j: Nat, k: Nat) -> Real:
    return (pb(i,k)+pb(j,k))/(pa(i)+pa(j))
def Th(k: Nat) -> Real:
    return 0.7 if k == 0 else 0.3
def Zn(k: Nat) -> Real:
    return 7 if k == 0 else 3
def Rn(k: Nat, j: Nat) -> Real:
    return (-0.63 if k == 0 else 1.47) if j == 2 else 0
def De(k: Nat) -> Real:
    return 1.06 if k == 0 else 0.435
@table(2,n1,n1)
def A1(k: Nat, i: Nat, j: Nat) -> Real:
    a = pa(i)
    b = pa(j)
    s = 1/(a+b)
    u0 = a*mm(i,j,0)-pb(i,0)
    v0 = b*mm(i,j,0)-pb(j,0)
    z0 = mm(i,j,0)-Rn(k,0)
    u1 = a*mm(i,j,1)-pb(i,1)
    v1 = b*mm(i,j,1)-pb(j,1)
    z1 = mm(i,j,1)-Rn(k,1)
    u2 = a*mm(i,j,2)-pb(i,2)
    v2 = b*mm(i,j,2)-pb(j,2)
    z2 = mm(i,j,2)-Rn(k,2)
    return S1(i,j)*kA(Th(k),Zn(k),3.125*Th(k),a,a*s*a,(u0*u0+u1*u1+u2*u2),s,(z0*z0+z1*z1+z2*z2))
def G1(k: Nat, i: Nat, j: Nat) -> Real:
    a = pa(i)
    b = pa(j)
    s = 1/(a+b)
    u0 = a*mm(i,j,0)-pb(i,0)
    v0 = b*mm(i,j,0)-pb(j,0)
    z0 = mm(i,j,0)-Rn(k,0)
    u1 = a*mm(i,j,1)-pb(i,1)
    v1 = b*mm(i,j,1)-pb(j,1)
    z1 = mm(i,j,1)-Rn(k,1)
    u2 = a*mm(i,j,2)-pb(i,2)
    v2 = b*mm(i,j,2)-pb(j,2)
    z2 = mm(i,j,2)-Rn(k,2)
    return S1(i,j)*kAA(Th(k),Zn(k),3.125*Th(k),a,b,a*s*a,b*s*b,a*s*b,a*s,b*s,s,(u0*u0+u1*u1+u2*u2),(v0*v0+v1*v1+v2*v2),(u0*v0+u1*v1+u2*v2),(u0*z0+u1*z1+u2*z2),(v0*z0+v1*z1+v2*z2),(z0*z0+z1*z1+z2*z2))
@table(2,n1,n1)
def Gt(k: Nat, i: Nat, j: Nat) -> Real:
    return G1(k,i,j) if j <= i else 0
@table(M,n)
def CS(p: Nat, b: Nat) -> Real:
    return sum(C0(p,a)*S1(a,b) for a in range(n))
@table(M,n)
def C(p: Nat, a: Nat) -> Real:
    return (C0(p,a)-sum(sum(CS(p,b)*C(q,b) for b in range(n))*C(q,a) for q in range(p)))/sqrt(sum(CS(p,b)*C0(p,b) for b in range(n))-sum(sum(CS(p,b)*C(q,b) for b in range(n))**2 for q in range(p)))
assert all(0 < sum(CS(p,b)*C0(p,b) for b in range(n))-sum(sum(CS(p,b)*C(q,b) for b in range(n))**2 for q in range(p)) for p in range(M))
def TS(i: Nat, b: Nat) -> Real:
    return (C(i,b) if b < n else 0) if i < M else dT(i,b)
@table(N1,n1)
def TT(i: Nat, b: Nat) -> Real:
    return TS(i,b)
def B0(k: Nat, t: Nat, a: Nat, b: Nat) -> Real:
    return S1(a,b) if t == 0 else A1(k,a,b) if t == 1 else Gt(k,max(a,b),min(a,b))
@table(2,3,N1,n1)
def B1(k: Nat, t: Nat, i: Nat, b: Nat) -> Real:
    return sum(TT(i,a)*B0(k,t,a,b) for a in range(n1)) if i < M else sum((0 if dT(i,a) == 0 else dT(i,a)*B0(k,t,a,b)) for a in range(n1))
@table(2,3,N1,N1)
def B2(k: Nat, t: Nat, i: Nat, j: Nat) -> Real:
    return sum(TT(j,b)*B1(k,t,i,b) for b in range(n1))
@table(2,3,N1,N1)
def B3(k: Nat, t: Nat, i: Nat, b: Nat) -> Real:
    return sum((0 if dU(k,i,a) == 0 else dU(k,i,a)*B2(k,t,a,b)) for a in range(N1))
@table(2,N1,N1)
def B4(k: Nat, i: Nat, b: Nat) -> Real:
    return sum((0 if dY(k,i,a) == 0 else dY(k,i,a)*B2(k,0,a,b)) for a in range(N1))
def Js(i: Nat) -> Real:
    return -1 if i < 14 else 1
def K1(k: Nat, i: Nat, j: Nat) -> Real:
    return Js(i)*dl(i,j)-sum((0 if dU(k,j,b) == 0 else dU(k,j,b)*B3(k,1,i,b)) for b in range(N1))-(sum((0 if dU(k,j,b) == 0 else dU(k,j,b)*B3(k,2,i,b)) for b in range(N1))-2*sum((0 if dY(k,j,b) == 0 else dY(k,j,b)*B3(k,1,i,b)) for b in range(N1))+sum((0 if dY(k,j,b) == 0 else dY(k,j,b)*B4(k,i,b)) for b in range(N1)))/De(k)
assert all(psd(N1,lambda i,j: K1(k,i,j)) for k in range(2))
assert psd(N1,lambda i,j: sum((0 if dY(k,a,i) == 0 else dY(k,a,i)*(Js(a)*dY(k,a,j))) for k in range(2) for a in range(N1))-(F(i,j) if i < M and j < M else 0))
assert all(F(p,q) == F(q,p) for p in range(M) for q in range(M))
def xy(a: Nat, b: Nat) -> Real:
    return px(a,0)*px(b,0)+px(a,1)*px(b,1)
def same(a: Nat, b: Nat) -> Nat:
    c = rA(a,b)
    d = rB(a,b)
    return 1 if pa(a) == pa(c) and pa(b) == pa(d) and px(a,2) == px(c,2) and px(b,2) == px(d,2) and xy(a,a) == xy(c,c) and xy(b,b) == xy(d,d) and xy(a,b) == xy(c,d) else 0
def nl() -> Nat: ...
@table(8,nl())
def ga(l: Nat, i: Nat) -> Real:
    return d2(l,i,0)**2+1e-30
@table(8,nl())
def ge(l: Nat, i: Nat) -> Real:
    return d2(l,i,0)*d2(l,i,1)
@table(8,nl())
def gd(l: Nat, i: Nat) -> Real:
    return d2(l,i,1)**2+d2(l,i,2)**2+1e-30
@table(8,nl())
def gx(l: Nat, i: Nat) -> Real:
    return ga(l,i)*d2(l,i,3)+ge(l,i)*d2(l,i,4)
@table(8,nl())
def gy(l: Nat, i: Nat) -> Real:
    return ge(l,i)*d2(l,i,3)+gd(l,i)*d2(l,i,4)
@table(8,nl())
def gc(l: Nat, i: Nat) -> Real:
    return -gx(l,i)*d2(l,i,3)-gy(l,i)*d2(l,i,4)
pi2 = pi*pi
def o2(a: Real, e: Real, d: Real, x0: Real, x1: Real, x2: Real, y0: Real, y1: Real, y2: Real, c: Real) -> Real:
    t = a*d-e*e
    return p32(pi2/t)*exp((d*(x0*x0+x1*x1+x2*x2)-(e+e)*(x0*y0+x1*y1+x2*y2)+a*(y0*y0+y1*y1+y2*y2))/t+c)
def r2(a: Real, e: Real, d: Real, x0: Real, x1: Real, x2: Real, y0: Real, y1: Real, y2: Real, c: Real) -> Real:
    t = a*d-e*e
    return o2(a,e,d,x0,x1,x2,y0,y1,y2,c)*kR((a+d+2*e)/t,((((d+e)*x0-(a+e)*y0)/t)**2+(((d+e)*x1-(a+e)*y1)/t)**2+(((d+e)*x2-(a+e)*y2)/t)**2))
def a2(k: Nat, a: Real, e: Real, d: Real, x0: Real, x1: Real, x2: Real, y0: Real, y1: Real, y2: Real, c: Real, ap: Real, ep: Real, dp: Real, x0p: Real, x1p: Real, x2p: Real, y0p: Real, y1p: Real, y2p: Real, cp: Real) -> Real:
    t = (a+ap)*(d+dp)-(e+ep)*(e+ep)
    s = (d+dp)/t
    f = -(e+ep)/t
    h = (a+ap)/t
    m0 = s*(x0+x0p)+f*(y0+y0p)
    w0 = f*(x0+x0p)+h*(y0+y0p)
    u0 = a*m0+e*w0-x0
    v0 = ap*m0+ep*w0-x0p
    z0 = m0-Rn(k,0)
    m1 = s*(x1+x1p)+f*(y1+y1p)
    w1 = f*(x1+x1p)+h*(y1+y1p)
    u1 = a*m1+e*w1-x1
    v1 = ap*m1+ep*w1-x1p
    z1 = m1-Rn(k,1)
    m2 = s*(x2+x2p)+f*(y2+y2p)
    w2 = f*(x2+x2p)+h*(y2+y2p)
    u2 = a*m2+e*w2-x2
    v2 = ap*m2+ep*w2-x2p
    z2 = m2-Rn(k,2)
    return o2(a+ap,e+ep,d+dp,x0+x0p,x1+x1p,x2+x2p,y0+y0p,y1+y1p,y2+y2p,c+cp)*kA(dl(k,0),Zn(k),4.62*dl(k,0),a,a*s*a+a*f*e+e*f*a+e*h*e,(u0*u0+u1*u1+u2*u2),s,(z0*z0+z1*z1+z2*z2))
def aa2(k: Nat, a: Real, e: Real, d: Real, x0: Real, x1: Real, x2: Real, y0: Real, y1: Real, y2: Real, c: Real, ap: Real, ep: Real, dp: Real, x0p: Real, x1p: Real, x2p: Real, y0p: Real, y1p: Real, y2p: Real, cp: Real) -> Real:
    t = (a+ap)*(d+dp)-(e+ep)*(e+ep)
    s = (d+dp)/t
    f = -(e+ep)/t
    h = (a+ap)/t
    m0 = s*(x0+x0p)+f*(y0+y0p)
    w0 = f*(x0+x0p)+h*(y0+y0p)
    u0 = a*m0+e*w0-x0
    v0 = ap*m0+ep*w0-x0p
    z0 = m0-Rn(k,0)
    m1 = s*(x1+x1p)+f*(y1+y1p)
    w1 = f*(x1+x1p)+h*(y1+y1p)
    u1 = a*m1+e*w1-x1
    v1 = ap*m1+ep*w1-x1p
    z1 = m1-Rn(k,1)
    m2 = s*(x2+x2p)+f*(y2+y2p)
    w2 = f*(x2+x2p)+h*(y2+y2p)
    u2 = a*m2+e*w2-x2
    v2 = ap*m2+ep*w2-x2p
    z2 = m2-Rn(k,2)
    return o2(a+ap,e+ep,d+dp,x0+x0p,x1+x1p,x2+x2p,y0+y0p,y1+y1p,y2+y2p,c+cp)*kAA(dl(k,0),Zn(k),4.62*dl(k,0),a,ap,a*s*a+a*f*e+e*f*a+e*h*e,ap*s*ap+ap*f*ep+ep*f*ap+ep*h*ep,a*s*ap+a*f*ep+e*f*ap+e*h*ep,a*s+e*f,ap*s+ep*f,s,(u0*u0+u1*u1+u2*u2),(v0*v0+v1*v1+v2*v2),(u0*v0+u1*v1+u2*v2),(u0*z0+u1*z1+u2*z2),(v0*z0+v1*z1+v2*z2),(z0*z0+z1*z1+z2*z2))
def LL(l: Nat, m: Nat) -> Real:
    return sum(d2(l,i,5)*sum(d2(m,j,5)*o2(ga(l,i)+ga(m,j),ge(l,i)+ge(m,j),gd(l,i)+gd(m,j),0,0,gx(l,i)+gx(m,j),0,0,gy(l,i)+gy(m,j),gc(l,i)+gc(m,j)) for j in range(ln(m))) for i in range(ln(l)))
def LS(l: Nat, m: Nat) -> Real:
    return sum(d2(l,i,5)*sum(d2(m,j,5)*o2(ga(l,i)+gd(m,j),ge(l,i)+ge(m,j),gd(l,i)+ga(m,j),0,0,gx(l,i)+gy(m,j),0,0,gy(l,i)+gx(m,j),gc(l,i)+gc(m,j)) for j in range(ln(m))) for i in range(ln(l)))
def LR(l: Nat, m: Nat) -> Real:
    return sum(d2(l,i,5)*sum(d2(m,j,5)*r2(ga(l,i)+ga(m,j),ge(l,i)+ge(m,j),gd(l,i)+gd(m,j),0,0,gx(l,i)+gx(m,j),0,0,gy(l,i)+gy(m,j),gc(l,i)+gc(m,j)) for j in range(ln(m))) for i in range(ln(l)))
def LA(k: Nat, l: Nat, m: Nat) -> Real:
    return sum(d2(l,i,5)*sum(d2(m,j,5)*a2(k,ga(l,i),ge(l,i),gd(l,i),0,0,gx(l,i),0,0,gy(l,i),gc(l,i),ga(m,j),ge(m,j),gd(m,j),0,0,gx(m,j),0,0,gy(m,j),gc(m,j)) for j in range(ln(m))) for i in range(ln(l)))
def LG(k: Nat, l: Nat, m: Nat) -> Real:
    return sum(d2(l,i,5)*sum(d2(m,j,5)*aa2(k,ga(l,i),ge(l,i),gd(l,i),0,0,gx(l,i),0,0,gy(l,i),gc(l,i),ga(m,j),ge(m,j),gd(m,j),0,0,gx(m,j),0,0,gy(m,j),gc(m,j)) for j in range(ln(m))) for i in range(ln(l)))
def PL(l: Nat, a: Nat, b: Nat) -> Real:
    return sum(d2(l,i,5)*o2(ga(l,i)+pa(a),ge(l,i),gd(l,i)+pa(b),pb(a,0),pb(a,1),gx(l,i)+pb(a,2),pb(b,0),pb(b,1),gy(l,i)+pb(b,2),gc(l,i)+(pc(a)+pc(b))) for i in range(ln(l)))
def PR(l: Nat, a: Nat, b: Nat) -> Real:
    return sum(d2(l,i,5)*r2(ga(l,i)+pa(a),ge(l,i),gd(l,i)+pa(b),pb(a,0),pb(a,1),gx(l,i)+pb(a,2),pb(b,0),pb(b,1),gy(l,i)+pb(b,2),gc(l,i)+(pc(a)+pc(b))) for i in range(ln(l)))
def PA(k: Nat, l: Nat, a: Nat, b: Nat) -> Real:
    return sum(d2(l,i,5)*a2(k,ga(l,i),ge(l,i),gd(l,i),0,0,gx(l,i),0,0,gy(l,i),gc(l,i),pa(a),0,pa(b),pb(a,0),pb(a,1),pb(a,2),pb(b,0),pb(b,1),pb(b,2),(pc(a)+pc(b))) for i in range(ln(l)))
@table(n,n)
def Ss(a: Nat, b: Nat) -> Real:
    return 1/(pa(a)+pa(b))
@table(n,n,n,n)
def ER(a: Nat, b: Nat, c: Nat, d: Nat) -> Real:
    return S1(a,b)*S1(c,d)*kR(Ss(a,b)+Ss(c,d),((mm(a,b,0)-mm(c,d,0))**2+(mm(a,b,1)-mm(c,d,1))**2+(mm(a,b,2)-mm(c,d,2))**2)) if b <= a and d <= c and c <= a else 0
def EQ(a: Nat, b: Nat, c: Nat, d: Nat) -> Real:
    return ER(a,b,c,d) if c <= a else ER(c,d,a,b)
@table(n,n,n,M)
def R0(a: Nat, b: Nat, c: Nat, s: Nat) -> Real:
    return sum(C(s,d)*EQ(a,b,max(c,d),min(c,d)) for d in range(n)) if b <= a else 0
def R1(a: Nat, c: Nat, b: Nat, s: Nat) -> Real:
    return R0(max(a,b),min(a,b),c,s)
@table(n,n,M,M)
def R2(a: Nat, c: Nat, q: Nat, s: Nat) -> Real:
    return sum(C(q,b)*R1(a,c,b,s) for b in range(n))
@table(n,M,M,M)
def R3(a: Nat, r: Nat, q: Nat, s: Nat) -> Real:
    return sum(C(r,c)*R2(a,c,q,s) for c in range(n))
@table(M,M,M,M)
def R4(p: Nat, r: Nat, q: Nat, s: Nat) -> Real:
    return sum(C(p,a)*R3(a,r,q,s) for a in range(n))
@table(M,M,M,M)
def X(p: Nat, r: Nat, q: Nat, s: Nat) -> Real:
    return dX(max(p*M+r,q*M+s),min(p*M+r,q*M+s))
@table(M,M,M,M)
def XR(q: Nat, s: Nat, p: Nat, r: Nat) -> Real:
    return sum(X(q,s,a,blo(q,s,a)+b)*R4(p,r,a,blo(q,s,a)+b) for a in range(M) for b in range(bln(q,s,a)))
def V0(p: Nat, r: Nat, q: Nat, s: Nat) -> Real:
    return 2*X(p,r,q,s)-sum(X(p,r,a,blo(p,r,a)+b)*XR(q,s,a,blo(p,r,a)+b) for a in range(M) for b in range(bln(p,r,a)))
@table(M,M,M,M)
def Vt(p: Nat, r: Nat, q: Nat, s: Nat) -> Real:
    return V0(p,r,q,s) if q <= p else 0
def Vs(p: Nat, r: Nat, q: Nat, s: Nat) -> Real:
    return Vt(p,r,q,s) if q <= p else Vt(q,s,p,r)
@table(M,M,M,M)
def V(p: Nat, r: Nat, q: Nat, s: Nat) -> Real:
    return (Vs(p,r,q,s)+Vs(q,s,p,r))/2
@table(n,n)
def Fe(a: Nat, b: Nat) -> Real:
    return sum(C(p,a)*F(p,q)*C(q,b) for p in range(M) for q in range(M))
def nu() -> Nat: ...
@table(2,n,nu())
def za(k: Nat, a: Nat, i: Nat) -> Real:
    return gd(4*k,i)-ge(4*k,i)**2/(ga(4*k,i)+pa(a))
@table(2,n,nu())
def zb0(k: Nat, a: Nat, i: Nat) -> Real:
    return 0-ge(4*k,i)*pb(a,0)/(ga(4*k,i)+pa(a))
@table(2,n,nu())
def zb1(k: Nat, a: Nat, i: Nat) -> Real:
    return 0-ge(4*k,i)*pb(a,1)/(ga(4*k,i)+pa(a))
@table(2,n,nu())
def zb2(k: Nat, a: Nat, i: Nat) -> Real:
    return gy(4*k,i)-ge(4*k,i)*(gx(4*k,i)+pb(a,2))/(ga(4*k,i)+pa(a))
@table(2,n,nu())
def zc(k: Nat, a: Nat, i: Nat) -> Real:
    return gc(4*k,i)+pc(a)+(pb(a,0)**2+pb(a,1)**2+(gx(4*k,i)+pb(a,2))**2)/(ga(4*k,i)+pa(a))
@table(2,n,nu())
def zw(k: Nat, a: Nat, i: Nat) -> Real:
    return d2(4*k,i,5)*p32(pi/(ga(4*k,i)+pa(a)))
def Z0f(k: Nat, a: Nat, b: Nat) -> Real:
    return sum(zw(k,a,i)*sum(zw(k,b,j)*o1(za(k,a,i)+za(k,b,j),zb0(k,a,i)+zb0(k,b,j),zb1(k,a,i)+zb1(k,b,j),zb2(k,a,i)+zb2(k,b,j),zc(k,a,i)+zc(k,b,j)) for j in range(ln(4*k))) for i in range(ln(4*k)))
@table(2,n,n)
def Z0t(k: Nat, a: Nat, b: Nat) -> Real:
    return Z0f(k,a,b) if need(5,a,b) == 1 else 0
def Z0(k: Nat, a: Nat, b: Nat) -> Real:
    return Z0t(k,rA(a,b),rB(a,b)) if same(a,b) == 1 and need(5,rA(a,b),rB(a,b)) == 1 else Z0f(k,a,b)
@table(2,n,n)
def ZZ(k: Nat, a: Nat, b: Nat) -> Real:
    return Z0(k,max(a,b),min(a,b))
def mr() -> Nat: ...
def Muf(k: Nat, a: Nat, b: Nat) -> Real:
    return PL(4*k,a,b)
@table(2,n,np())
def Mut(k: Nat, a: Nat, b: Nat) -> Real:
    return Muf(k,a,b) if need(3+k,a,b) == 1 else 0
def Mu(k: Nat, a: Nat, b: Nat) -> Real:
    return Mut(k,rA(a,b),rB(a,b)) if same(a,b) == 1 and need(3+k,rA(a,b),rB(a,b)) == 1 else Muf(k,a,b)
@table(2,n,mr())
def PU(k: Nat, a: Nat, b: Nat) -> Real:
    return Mu(k,a,ri(k,b))
@table(2,n,np())
def XS(k: Nat, a: Nat, b: Nat) -> Real:
    return sum((0 if Xi(k,a,c) == 0 else Xi(k,a,c)*S1(ri(k,c),b)) for c in range(nr(k)))
@table(2,n,n)
def XX(k: Nat, a: Nat, b: Nat) -> Real:
    return sum((0 if Xi(k,b,c) == 0 else Xi(k,b,c)*XS(k,a,ri(k,c))) for c in range(nr(k)))
@table(2,n,n)
def ZX(k: Nat, a: Nat, b: Nat) -> Real:
    return sum((0 if Xi(k,b,c) == 0 else Xi(k,b,c)*PU(k,a,c)) for c in range(nr(k)))
@table(2,n,n)
def FZ(k: Nat, a: Nat, b: Nat) -> Real:
    return sum(Fe(a,c)*ZZ(k,c,b) for c in range(n))
@table(2)
def eF(k: Nat) -> Real:
    return sum(S1(a,b)*(sum(Fe(b,c)*FZ(k,a,c) for c in range(n))-2*sum(Fe(a,c)*ZX(k,c,b) for c in range(n))+XX(k,a,b)) for a in range(n) for b in range(n))
@table(2,2)
def eA(k: Nat, j: Nat) -> Real:
    return LG(j,4*k,4*k)-2*LA(j,4*k,4*k+1+j)+LL(4*k+1+j,4*k+1+j)
def PY(k: Nat, a: Nat, b: Nat) -> Real:
    return sum(PL(4*k+1+t,a,b) for t in range(3))
def Msf(k: Nat, a: Nat, b: Nat) -> Real:
    return PY(k,a,b)+PY(k,b,a)
@table(2,n,np())
def Mst(k: Nat, a: Nat, b: Nat) -> Real:
    return Msf(k,a,b) if need(1+k,a,b) == 1 else 0
def Ms(k: Nat, a: Nat, b: Nat) -> Real:
    return Mst(k,rA(a,b),rB(a,b)) if same(a,b) == 1 and need(1+k,rA(a,b),rB(a,b)) == 1 else Msf(k,a,b)
def Myf(k: Nat, a: Nat, b: Nat) -> Real:
    return PY(k,a,b)
@table(2,n,n)
def Myt(k: Nat, a: Nat, b: Nat) -> Real:
    return Myf(k,a,b) if need(0,a,b) == 1 else 0
def My(k: Nat, a: Nat, b: Nat) -> Real:
    return Myt(k,rA(a,b),rB(a,b)) if same(a,b) == 1 and need(0,rA(a,b),rB(a,b)) == 1 else Myf(k,a,b)
def Maf(k: Nat, a: Nat, b: Nat) -> Real:
    return PA(0,4*k,a,b)+PA(1,4*k,a,b)+PL(4*k+3,a,b)
@table(2,n,n)
def Mat(k: Nat, a: Nat, b: Nat) -> Real:
    return Maf(k,a,b) if need(0,a,b) == 1 else 0
def Ma(k: Nat, a: Nat, b: Nat) -> Real:
    return Mat(k,rA(a,b),rB(a,b)) if same(a,b) == 1 and need(0,rA(a,b),rB(a,b)) == 1 else Maf(k,a,b)
def Mrf(k: Nat, a: Nat, b: Nat) -> Real:
    return PR(4*k+3,a,b)
@table(2,n,n)
def Mrt(k: Nat, a: Nat, b: Nat) -> Real:
    return Mrf(k,a,b) if need(0,a,b) == 1 else 0
def Mr(k: Nat, a: Nat, b: Nat) -> Real:
    return Mrt(k,rA(a,b),rB(a,b)) if same(a,b) == 1 and need(0,rA(a,b),rB(a,b)) == 1 else Mrf(k,a,b)
@table(2)
def NR(k: Nat) -> Real:
    return sum(LL(4*k+1+s,4*k+1+t)+LS(4*k+1+s,4*k+1+t) for s in range(3) for t in range(3))-2*sum(sum((0 if Xi(k,a,c) == 0 else Xi(k,a,c)*Ms(k,a,ri(k,c))) for c in range(nr(k))) for a in range(n))+sum(S1(a,b)*XX(k,a,b)+XS(k,b,a)*XS(k,a,b) for a in range(n) for b in range(n))
@table(2,n,n)
def P0(k: Nat, a: Nat, b: Nat) -> Real:
    return PL(4*k,a,b)
@table(2,n,n)
def P1(k: Nat, a: Nat, b: Nat) -> Real:
    return sum(Fe(a,c)*P0(k,c,b) for c in range(n))
@table(2,n,n)
def Q0(k: Nat, a: Nat, b: Nat) -> Real:
    return My(k,a,b)-sum(S1(c,a)*XS(k,c,b) for c in range(n))
@table(2,n,n)
def Q1(k: Nat, a: Nat, b: Nat) -> Real:
    return Ma(k,a,b)-sum(S1(c,a)*P1(k,c,b) for c in range(n))
@table(2,n,n)
def Q2(k: Nat, a: Nat, b: Nat) -> Real:
    return Mr(k,a,b)
@table(2,M,M)
def O0(k: Nat, p: Nat, r: Nat) -> Real:
    return sum(C(p,a)*sum(C(r,b)*Q0(k,a,b) for b in range(n)) for a in range(n))
@table(2,M,M)
def O1(k: Nat, p: Nat, r: Nat) -> Real:
    return sum(C(p,a)*sum(C(r,b)*Q1(k,a,b) for b in range(n)) for a in range(n))
@table(2,M,M)
def O2(k: Nat, p: Nat, r: Nat) -> Real:
    return sum(C(p,a)*sum(C(r,b)*Q2(k,a,b) for b in range(n)) for a in range(n))
@table(2,M,M)
def t0(k: Nat, p: Nat, r: Nat) -> Real:
    return -sum(X(p,r,q,s)*O2(k,q,s) for q in range(M) for s in range(M))
@table(2,M,M)
def mW(k: Nat, p: Nat, r: Nat) -> Real:
    return O2(k,p,r)+sum(t0(k,q,s)*R4(q,s,p,r) for q in range(M) for s in range(M))
@table(2,M,M)
def gg(k: Nat, p: Nat, r: Nat) -> Real:
    return O1(k,p,r)+t0(k,p,r)-sum(X(p,r,q,s)*mW(k,q,s) for q in range(M) for s in range(M))
@table(2)
def nrm(k: Nat) -> Real:
    return 2*(sqrt(show(eA(k,0)))+sqrt(show(eA(k,1)))+sqrt(show(eF(k))))+sqrt(show(2*NR(k)-sum((O0(k,p,r)+O0(k,r,p))**2 for p in range(M) for r in range(M))))
def dd(k: Nat) -> Real:
    return dv if k == 0 else dc
@table(2)
def ka(k: Nat) -> Real:
    return show(2*(LA(0,4*k,4*k)+LA(1,4*k,4*k)-sum(FZ(k,a,a) for a in range(n)))+4*(LR(4*k+3,4*k+3)+sum(t0(k,p,r)*(O2(k,p,r)+mW(k,p,r)) for p in range(M) for r in range(M)))+nrm(k)**2/dd(k))
assert all(0 < ka(k) for k in range(2))
assert all(Ph(k,j,l) == Ph(k,l,j) for k in range(2) for j in range(M) for l in range(M))
assert all(sum(Ph(k,j,l)**2 for j in range(M) for l in range(M)) <= 1 for k in range(2))
assert all(Ph(0,j,l) == 0 or j == 0 for j in range(M) for l in range(M))
assert all(Ph(1,0,l) == 0 for l in range(M))
@table(M,M,M,M)
def tt(i: Nat, j: Nat, k: Nat, l: Nat) -> Real:
    return dt(i,j,k,l)-dt(j,i,k,l)-dt(i,j,l,k)+dt(j,i,l,k)+dt(k,l,i,j)-dt(l,k,i,j)-dt(k,l,j,i)+dt(l,k,j,i)
@table(M,M,M,M)
def ts(k: Nat, l: Nat, i: Nat, j: Nat) -> Real:
    return tt(i,j,k,l)
@table(M,M,M,M)
def tu(j: Nat, l: Nat, i: Nat, k: Nat) -> Real:
    return tt(i,j,k,l)
assert tt(0,1,0,1) != 0
@table(2)
def Ty(g: Nat) -> Real:
    return sum(gg(g,i,k)*Ph(g,j,l)*tt(i,j,k,l) for i in range(M) for j in range(M) for k in range(M) for l in range(M))
def H1(k: Nat, l: Nat, i: Nat, j: Nat) -> Real:
    return sum(ts(k,l,a,blo(k,l,a)+b)*V(i,j,a,blo(k,l,a)+b) for a in range(M) for b in range(bln(k,l,a)))
@table(M,M,M,M)
def Ht(k: Nat, l: Nat, i: Nat, j: Nat) -> Real:
    return H1(k,l,i,j) if k <= l else 0
def Hs(k: Nat, l: Nat, i: Nat, j: Nat) -> Real:
    return Ht(k,l,i,j) if k <= l else -Ht(l,k,i,j)
@table(M,M,M,M)
def H2(j: Nat, l: Nat, i: Nat, k: Nat) -> Real:
    return sum(tu(j,l,a,blo(j,l,a)+b)*V(i,k,a,blo(j,l,a)+b) for a in range(M) for b in range(bln(j,l,a)))
@table(M,M,M,M)
def Hh(i: Nat, j: Nat, k: Nat, l: Nat) -> Real:
    return 2*sum(F(i,a)*tt(a,j,k,l) for a in range(M))+Hs(k,l,i,j)+2*H2(j,l,i,k)+sum(8*Ty(g)/ka(g)*(gg(g,i,k)*Ph(g,j,l)) for g in range(2))+(-8.48-E0)/2*tt(i,j,k,l)
def res(i: Nat, j: Nat, k: Nat, l: Nat) -> Real:
    return (Hh(i,j,k,l)-Hh(j,i,k,l)-Hh(i,j,l,k)+Hh(j,i,l,k)+Hh(k,l,i,j)-Hh(l,k,i,j)-Hh(k,l,j,i)+Hh(l,k,j,i))/4
assert show(sum(res(i,j,k,l)**2 for i in range(M) for j in range(M) for k in range(M) for l in range(M))) <= gam*show(sum(tt(i,j,k,l)*res(i,j,k,l) for i in range(M) for j in range(M) for k in range(M) for l in range(M)))
def ZG(k: Nat, a: Nat, b: Nat) -> Real:
    return dZ(k,max(a,b),min(a,b))
assert all(psd(M*M+1,lambda a,b: ZG(k,a,b)) for k in range(2))
assert psd(M,lambda p,q: RA(p,q))
assert psd(M,lambda p,q: RB(p,q))
def ZC(k: Nat, p: Nat, q: Nat, r: Nat, s: Nat) -> Real:
    return ZG(k,p*M+q,r*M+s)
def Ra(p: Nat, q: Nat) -> Real:
    return RA(p,q)+(2*dd(p)-na)*dl(p,q)
def Rb(p: Nat, q: Nat) -> Real:
    return RB(p,q)-nb*dl(p,q)
@table(M,M,M,M)
def CA(p: Nat, r: Nat, q: Nat, s: Nat) -> Real:
    return V(p,r,q,s)-ZC(0,q,p,r,s)-ZC(1,q,p,r,s)+Ra(p,q)*dl(r,s)+2*lam*dl(p,1)*dl(r,0)*dl(q,1)*dl(s,0)
@table(M,M,M,M)
def CB(p: Nat, r: Nat, q: Nat, s: Nat) -> Real:
    return V(p,r,q,s)-ZC(0,q,p,r,s)+ZC(1,q,p,r,s)+Rb(p,q)*dl(r,s)+lam*dl(p,1)*dl(r,1)*dl(q,1)*dl(s,1)
def CG(p: Nat, q: Nat) -> Real:
    return 2*F(p,q)-sum(ZC(0,a,p,a,q)+ZC(1,a,p,a,q) for a in range(M))-2*ZG(0,p*M+q,M*M)-Ra(p,q)-2*Rb(p,q)+(na+2*nb)*dl(p,q)-2*lam*dl(p,1)*dl(q,1)
def DA(p: Nat, r: Nat, q: Nat, s: Nat) -> Real:
    return CA(p,r,q,s)-CA(r,p,q,s)-CA(p,r,s,q)+CA(r,p,s,q)+dl(p,q)*dl(r,s)+dl(p,s)*dl(r,q)
def DB(p: Nat, r: Nat, q: Nat, s: Nat) -> Real:
    return CB(p,r,q,s)+CB(r,p,s,q)
assert psd(M*M,lambda a,b: DA(a//M,a%M,b//M,b%M))
assert psd(M*M,lambda a,b: DB(a//M,a%M,b//M,b%M))
assert psd(M,lambda p,q: CG(p,q))
assert gam <= show(-8.48-E0-ZG(0,M*M,M*M)/2-2*na-4*nb)
@table(N4,4,4)
def A4(g: Nat, i: Nat, j: Nat) -> Real:
    return sum(L4(g,i,k)*L4(g,j,k) for k in range(4))+1e-30*dl(i,j)
@table(N4,4)
def b4(g: Nat, i: Nat) -> Real:
    return sum(A4(g,i,j)*s4(g,j) for j in range(4))
@table(N4)
def k4(g: Nat) -> Real:
    return -sum(b4(g,i)*s4(g,i) for i in range(4))
def sk(i: Nat, j: Nat) -> Nat:
    return j if j < i else j+1
def e4(g: Nat, h: Nat, p0: Nat, p1: Nat, p2: Nat, p3: Nat) -> Real:
    def p(i: Nat) -> Nat:
        return p0 if i == 0 else p1 if i == 1 else p2 if i == 2 else p3
    @table(4,4)
    def B(i: Nat, j: Nat) -> Real:
        return A4(g,i,j)+A4(h,p(i),p(j))
    @table(4)
    def b(i: Nat) -> Real:
        return b4(g,i)+b4(h,p(i))
    @table(4,4)
    def J(i: Nat, j: Nat) -> Real:
        return (-1)**(j+i)*(B(sk(j,0),sk(i,0))*(B(sk(j,1),sk(i,1))*B(sk(j,2),sk(i,2))-B(sk(j,1),sk(i,2))*B(sk(j,2),sk(i,1)))-B(sk(j,0),sk(i,1))*(B(sk(j,1),sk(i,0))*B(sk(j,2),sk(i,2))-B(sk(j,1),sk(i,2))*B(sk(j,2),sk(i,0)))+B(sk(j,0),sk(i,2))*(B(sk(j,1),sk(i,0))*B(sk(j,2),sk(i,1))-B(sk(j,1),sk(i,1))*B(sk(j,2),sk(i,0))))
    d = sum(B(0,i)*J(i,0) for i in range(4))
    @table(4,4)
    def W(i: Nat, j: Nat) -> Real:
        return J(i,j)/d
    @table(4)
    def m(i: Nat) -> Real:
        return sum(W(i,j)*b(j) for j in range(4))
    T = sum(3*sum(A4(g,i,j)*W(j,k)*A4(h,p(i),p(k)) for j in range(4) for k in range(4))+2*(sum(A4(g,i,j)*m(j) for j in range(4))-b4(g,i))*(sum(A4(h,p(i),p(j))*m(j) for j in range(4))-b4(h,p(i))) for i in range(4))
    U = sum(sum(kV(W(i,i)+W(j,j)-W(i,j)-W(j,i),(m(i)-m(j))**2) for j in range(i))-7*kV(W(i,i),(m(i)+0.63)**2)-3*kV(W(i,i),(m(i)-1.47)**2) for i in range(4))
    return p32(pi**4/d)*exp(sum(b(i)*m(i) for i in range(4))+(k4(g)+k4(h)))*(T+U+(10-E1))
@table(N4,N4)
def E4(g: Nat, h: Nat) -> Real:
    return e4(g,h,0,1,2,3)-e4(g,h,1,0,2,3)-e4(g,h,0,1,3,2)+e4(g,h,1,0,3,2)+e4(g,h,2,3,0,1)-e4(g,h,3,2,0,1)-e4(g,h,2,3,1,0)+e4(g,h,3,2,1,0) if h <= g else 0
assert show(sum(c4(g)*sum(c4(h)*E4(max(g,h),min(g,h)) for h in range(N4)) for g in range(N4))) < 0
assert all(blo(p,r,a)+bln(p,r,a) <= M for p in range(M) for r in range(M) for a in range(M))
assert all((blo(p,r,a) <= b and b < blo(p,r,a)+bln(p,r,a)) or (X(p,r,a,b) == 0 and ts(p,r,a,b) == 0 and tu(p,r,a,b) == 0) for p in range(M) for r in range(M) for a in range(M) for b in range(M))
```

The certificate's arrays, by value or by size: dM = 44; dn = 109; dn1 = 927; dN1 = 462; dN4 = 827; ln = [250, 1464, 1142, 900, 140, 884, 42, 600]; nr = [628, 634]; ri: 2 × 634; da: 2189; px: 2189 × 3; C0: 44 × 109; dT: 462 × 927; dU: 2 × 462 × 462; dY: 2 × 462 × 462; F: 44 × 44; d2: 8 × 1464 × 6; Xi: 2 × 109 × 634; dX: 1936 × 1936; Ph: 2 × 44 × 44; dt: 44 × 44 × 44 × 44; dZ: 2 × 1937 × 1937; RA: 44 × 44; RB: 44 × 44; par = [0.45, 14.0, 0.7, 0.075, 16.110233473770524, 0.9728950988170666]; L4: 827 × 4 × 4; s4: 827 × 4; c4: 827; np = 2189; nl = 1464; nu = 250; mr = 634; blo: 44 × 44 × 44; bln: 44 × 44 × 44; rA: 109 × 2189; rB: 109 × 2189; need: 6 × 109 × 2189.

The calls to `show` printed:

```text
[0.0001967119554452531251880657 +/- 6.70e-27]
[5.990148259643751440906323e-7 +/- 3.30e-22]
[7.960650838730168302614933e-8 +/- 1.34e-31]
[7.959501948495790306679313e-8 +/- 1.40e-27]
[0.005587092844248305733641008 +/- 2.53e-23]
[7.017861380504219631574633e-6 +/- 1.01e-20]
[1.929421217328869035313191e-6 +/- 1.52e-31]
[1.982165917927552317617387e-6 +/- 6.08e-24]
[0.03667573868787180781959128 +/- 3.17e-20]
[0.1390577813763129376039304 +/- 5.11e-20]
[7.945643438872103549123329e-7 +/- 4.76e-22]
[1.221242195165324911519698e-5 +/- 1.22e-19]
[0.07602707753980637318136360 +/- 3.19e-27]
[-7.107547294531019312878681e-7 +/- 3.28e-32]
```

## Proof

Comments that start with `-->` or `/->` are Lean's own output: what is new in the first goal and its hypotheses before the next tactic, apart from very long entries. In them, … is a subterm that hasn't changed since that goal or hypothesis was last shown.

```lean
open MeasureTheory Finset Filter Topology
open scoped RealInnerProductSpace
noncomputable section
section
section
variable {E G : Type} [NormedAddCommGroup E] [NormedSpace ℝ E] [MeasurableSpace E] [BorelSpace E]
 [NormedAddCommGroup G] [NormedSpace ℝ G] [MeasurableSpace G] [BorelSpace G]
@[fun_prop] def Dec (f:E→ℝ):Prop := Measurable f ∧ ∃ C e:ℝ, 0<e ∧ ∀ x, |f x| ≤ C*Real.exp (-e*‖x‖)
@[fun_prop] def Pol (f:E→ℝ):Prop := Measurable f ∧ ∀ e:ℝ, 0<e → ∃ C, ∀ x, |f x| ≤ C*Real.exp (e*‖x‖)
variable {f g:E→ℝ}
lemma Dec.ex (h:Dec f): ∃ C e:ℝ, 0≤C ∧ 0<e ∧ ∀ x, |f x| ≤ C*Real.exp (-e*‖x‖) := by
  obtain ⟨C,e,a,b⟩:=h.2; /-> C e : ℝ;  a : 0 < e;  b : ∀ (x : E), |f x| ≤ C * Real.exp (-e * ‖x‖) -/ exact ⟨C,e,by simpa using (abs_nonneg _).trans (b 0),a,b⟩
lemma Pol.bd (m:Measurable f) (C D:ℝ) (h:∀ x,|f x|≤C+|D| *‖x‖):Pol f := by
  refine ⟨m,fun e he=>⟨|C|+|D|/e,fun x=>(h x).trans ?_⟩⟩
  --> e : ℝ;  he : 0 < e;  x : E  ⊢ C + |D| * ‖x‖ ≤ (|C| + |D| / e) * Real.exp (e * ‖x‖)
  have a:1≤Real.exp (e*‖x‖):=Real.one_le_exp (by positivity)
  have b:e*‖x‖≤Real.exp (e*‖x‖):=by linarith [Real.add_one_le_exp (e*‖x‖)]
  calc _ ≤ |C| *1+|D|/e*(e*‖x‖):=by field_simp; /-> ⊢ C + |D| * ‖x‖ ≤ |C| + |D| * ‖x‖ -/ linarith [le_abs_self C]
    _ ≤ _:=by rw [add_mul]; /-> ⊢ |C| * 1 + |D| / e * (e * ‖x‖) ≤ |C| * Real.exp (e * ‖x‖) + |D| / e * Real.exp (e * ‖x‖) -/ gcongr
@[fun_prop] lemma Pol.const (c:ℝ):Pol fun _:E=>c := .bd measurable_const |c| 0 (by simp)
lemma Pol.norm:Pol fun x:E=>‖x‖ := .bd (by fun_prop) 0 1 (by simp)
lemma Pol.lin (l:E→L[ℝ]ℝ):Pol l := .bd l.measurable 0 ‖l‖ (by simpa using l.le_opNorm)
lemma Dec.pol (h:Dec f):Pol f := by
  obtain ⟨C,e,c,a,b⟩:=h.ex
  --> C e : ℝ;  c : 0 ≤ C;  a : 0 < e;  b : ∀ (x : E), |f x| ≤ C * Real.exp (-e * ‖x‖)
  exact .bd h.1 C 0 fun x=>(b x).trans (by simp; /-> x : E  ⊢ C * Real.exp (-(e * ‖x‖)) ≤ C -/ exact mul_le_of_le_one_right c (by simp; /-> ⊢ 0 ≤ e * ‖x‖ -/ positivity))
@[fun_prop] lemma Pol.add (h:Pol f) (k:Pol g):Pol fun x=>f x+g x := ⟨h.1.add k.1,fun e he=>by
  --> ⊢ ∃ C, ∀ (x : E), |(fun x => f x + g x) x| ≤ C * Real.exp (e * ‖x‖)
  obtain ⟨C,a⟩:=h.2 e he; obtain ⟨D,b⟩:=k.2 e he
  --> C : ℝ;  a : ∀ (x : E), |f x| ≤ C * Real.exp (e * ‖x‖);  D : ℝ
  --> b : ∀ (x : E), |g x| ≤ D * Real.exp (e * ‖x‖)
  exact ⟨C+D,fun x=>by linarith [a x,b x,abs_add_le (f x) (g x)]⟩⟩
lemma bmul {u v C D a b c:ℝ} (h:|u|≤C*Real.exp a) (k:|v|≤D*Real.exp b) (e:c=a+b):|u*v|≤C*D*Real.exp c := by
  rw [abs_mul,e,Real.exp_add]; linarith [mul_le_mul h k (abs_nonneg _) ((abs_nonneg _).trans h)]
@[fun_prop] lemma Pol.mul (h:Pol f) (k:Pol g):Pol fun x=>f x*g x := ⟨h.1.mul k.1,fun e he=>by
  --> ⊢ ∃ C, ∀ (x : E), |(fun x => f x * g x) x| ≤ C * Real.exp (e * ‖x‖)
  obtain ⟨C,a⟩:=h.2 _ (half_pos he); obtain ⟨D,b⟩:=k.2 _ (half_pos he)
  --> C : ℝ;  a : ∀ (x : E), |f x| ≤ C * Real.exp (e / 2 * ‖x‖);  D : ℝ
  --> b : ∀ (x : E), |g x| ≤ D * Real.exp (e / 2 * ‖x‖)
  exact ⟨C*D,fun x=>bmul (a x) (b x) (by ring)⟩⟩
@[fun_prop] lemma Pol.neg (h:Pol f):Pol fun x=> -f x := by simpa using (Pol.const (-1)).mul h
@[fun_prop] lemma Pol.sub (h:Pol f) (k:Pol g):Pol fun x=>f x-g x := by simpa [sub_eq_add_neg] using h.add k.neg
@[fun_prop] lemma Pol.pow (h:Pol f) (n:ℕ):Pol fun x=>f x^n := by
  induction n with
  --> ⊢ Pol fun x => f x ^ 0
  | zero => simpa using Pol.const 1
  --> i : Pol fun x => f x ^ n  ⊢ Pol fun x => f x ^ (n + 1)
  | succ n i => exact i.mul h
@[fun_prop] lemma Pol.sum {ι:Type} (s:Finset ι) {f:ι→E→ℝ} (h:∀ i,Pol (f i)):Pol fun x=>∑ i∈s,f i x := by
  rw [←Finset.sum_fn]; exact sum_induction _ _ (fun _ _=>Pol.add) (Pol.const 0) fun i _=>h i
lemma Pol.dec (h:Pol f) (k:Dec g):Dec fun x=>f x*g x := ⟨h.1.mul k.1,by
  --> ⊢ ∃ C e, 0 < e ∧ ∀ (x : E), |(fun x => f x * g x) x| ≤ C * Real.exp (-e * ‖x‖)
  obtain ⟨D,e,he,b⟩:=k.2; obtain ⟨C,a⟩:=h.2 _ (half_pos he)
  --> D e : ℝ;  he : 0 < e;  b : ∀ (x : E), |g x| ≤ D * Real.exp (-e * ‖x‖);  C : ℝ
  --> a : ∀ (x : E), |f x| ≤ C * Real.exp (e / 2 * ‖x‖)
  exact ⟨C*D,_,half_pos he,fun x=>bmul (a x) (b x) (by ring)⟩⟩
lemma Dec.mul (h:Dec f) (k:Dec g):Dec fun x=>f x*g x := h.pol.dec k
lemma Dec.cm (h:Dec f) (c:ℝ):Dec fun x=>c*f x := (Pol.const c).dec h
lemma Dec.eq (h:Dec f) (k:∀ x,g x=f x):Dec g := by rwa [funext k]
lemma Dec.zero:Dec fun _:E=>0 := ⟨measurable_const,0,1,by simp⟩
lemma Dec.abs (h:Dec f):Dec fun x=>|f x| := ⟨h.1.norm,by simpa using h.2⟩
lemma Dec.add (h:Dec f) (k:Dec g):Dec fun x=>f x+g x := ⟨h.1.add k.1,by
  --> ⊢ ∃ C e, 0 < e ∧ ∀ (x : E), |(fun x => f x + g x) x| ≤ C * Real.exp (-e * ‖x‖)
  obtain ⟨C,e,c,he,a⟩:=h.ex; obtain ⟨D,e',d,he',b⟩:=k.ex
  --> C e : ℝ;  c : 0 ≤ C;  he : 0 < e;  a : ∀ (x : E), |f x| ≤ C * Real.exp (-e * ‖x‖);  D e' : ℝ
  --> d : 0 ≤ D;  he' : 0 < e';  b : ∀ (x : E), |g x| ≤ D * Real.exp (-e' * ‖x‖)
  refine ⟨C+D,min e e',by positivity,fun x=>(abs_add_le _ _).trans ?_⟩
  --> x : E  ⊢ |f x| + |g x| ≤ (C + D) * Real.exp (-min e e' * ‖x‖)
  grw [a x,b x,add_mul]; /-> ⊢ C * Real.exp (-e * ‖x‖) + D * Real.exp (-e' * ‖x‖) ≤ C * Real.exp (-min e e' * ‖x‖) + D * Real.exp (-min e e' * ‖x‖) -/ gcongr <;> simp⟩
lemma Dec.sub (h:Dec f) (k:Dec g):Dec fun x=>f x-g x := (h.add (k.cm (-1))).eq fun _=>by ring
lemma Dec.sum {ι:Type} (s:Finset ι) {f:ι→E→ℝ} (h:∀ i,Dec (f i)):Dec fun x=>∑ i∈s,f i x := by
  rw [←Finset.sum_fn]; exact sum_induction _ _ (fun _ _=>Dec.add) Dec.zero fun i _=>h i
lemma Dec.comp' (h:Dec f) (T:G→E) (m:Measurable T) (K:ℝ) (k:0<K) (b:∀ x,‖x‖≤K*‖T x‖):Dec fun x=>f (T x) := by
  obtain ⟨C,e,c,he,a⟩:=h.ex
  --> C e : ℝ;  c : 0 ≤ C;  he : 0 < e;  a : ∀ (x : E), |f x| ≤ C * Real.exp (-e * ‖x‖)
  refine ⟨h.1.comp m,C,e/K,by positivity,fun x=>(a _).trans ?_⟩
  --> x : G  ⊢ C * Real.exp (-e * ‖T x‖) ≤ C * Real.exp (-(e / K) * ‖x‖)
  gcongr 2; field_simp; /-> ⊢ -(‖T x‖ * K) ≤ -‖x‖ -/ linarith [b x]
lemma Dec.comp (h:Dec f) (T:G≃L[ℝ]E):Dec fun x=>f (T x) := by
  obtain ⟨K,k,b⟩:=T.symm.toContinuousLinearMap.bound
  --> K : ℝ;  k : 0 < K;  b : ∀ (x : E), ‖↑T.symm x‖ ≤ K * ‖x‖
  exact h.comp' T T.continuous.measurable K k fun x=>by simpa using b (T x)
lemma Dec.exp {e:ℝ} (h:0<e):Dec fun x:E=>Real.exp (-e*‖x‖) := ⟨by fun_prop,1,e,h,by simp⟩
lemma Dec.cs (c:Continuous f) (h:HasCompactSupport f):Dec f := by
  obtain ⟨C,b⟩:=(c.mul (by fun_prop:Continuous fun x:E=>Real.exp ‖x‖)).bounded_above_of_compact_support h.mul_right
  --> C : ℝ;  b : ∀ (x : E), ‖(f * fun x => Real.exp ‖x‖) x‖ ≤ C
  exact ⟨c.measurable,C,1,one_pos,fun x=>by simpa [Real.exp_neg,le_mul_inv_iff₀ (Real.exp_pos _)] using b x⟩
lemma Dec.tp [SecondCountableTopology G] {g:G→ℝ} (h:Dec f) (k:Dec g):Dec fun x:E×G=>f x.1*g x.2 := by
  obtain ⟨C,e,c,he,a⟩:=h.ex; obtain ⟨D,e',d,he',b⟩:=k.ex
  --> C e : ℝ;  c : 0 ≤ C;  he : 0 < e;  a : ∀ (x : E), |f x| ≤ C * Real.exp (-e * ‖x‖);  D e' : ℝ
  --> d : 0 ≤ D;  he' : 0 < e';  b : ∀ (x : G), |g x| ≤ D * Real.exp (-e' * ‖x‖)
  refine ⟨(h.1.comp measurable_fst).mul (k.1.comp measurable_snd),C*D,min e e',by positivity,fun x=>(bmul (a _) (b _) rfl).trans ?_⟩
  --> x : E × G  ⊢ C * D * Real.exp (-e * ‖x.1‖ + -e' * ‖x.2‖) ≤ C * D * Real.exp (-min e e' * ‖x‖)
  gcongr 2
  --> ⊢ -e * ‖x.1‖ + -e' * ‖x.2‖ ≤ -min e e' * ‖x‖
  have:‖x‖≤‖x.1‖+‖x.2‖:=max_le (by simp) (by simp)
  nlinarith [min_le_left e e',min_le_right e e',lt_min he he',norm_nonneg x.1,norm_nonneg x.2]
variable [FiniteDimensional ℝ E] {μ:Measure E} [μ.IsAddHaarMeasure]
lemma Dec.int (h:Dec f):Integrable f μ := by
  obtain ⟨C,e,c,he,a⟩:=h.ex
  --> C e : ℝ;  c : 0 ≤ C;  he : 0 < e;  a : ∀ (x : E), |f x| ≤ C * Real.exp (-e * ‖x‖)
  refine (Integrable.const_mul ?_ C).mono' h.1.aestronglyMeasurable (.of_forall a)
  --> ⊢ Integrable (fun x => Real.exp (-e * ‖x‖)) μ
  obtain ⟨D,b⟩:=(((Pol.const 1).add (Pol.norm (E:=E))).pow (Module.finrank ℝ E+1)).2 e he
  --> D : ℝ;  b : ∀ (x : E), |(fun x => (1 + ‖x‖) ^ (Module.finrank ℝ E + 1)) x| ≤ D * Real.exp (e * ‖x‖)
  refine ((integrable_one_add_norm (r:=(Module.finrank ℝ E+1:ℕ)) (by simp)).const_mul D).mono' (by fun_prop) (.of_forall fun x=>?_)
  --> x : E  ⊢ ‖Real.exp (-e * ‖x‖)‖ ≤ D * (1 + ‖x‖) ^ (-↑(Module.finrank ℝ E + 1))
  rw [Real.rpow_neg (by positivity),Real.rpow_natCast,Real.norm_of_nonneg (by positivity),neg_mul,Real.exp_neg]
  --> ⊢ (Real.exp (e * ‖x‖))⁻¹ ≤ D * ((1 + ‖x‖) ^ (Module.finrank ℝ E + 1))⁻¹
  field_simp; /-> ⊢ (1 + ‖x‖) ^ (Module.finrank ℝ E + 1) ≤ Real.exp (e * ‖x‖) * D -/ linarith [(le_abs_self _).trans (b x)]
def Adm (μ:Measure E) (w:E→ℝ):Prop := ∀ f:E→ℝ,Dec f→Integrable (fun x=>w x*f x) μ
lemma Pol.adm (h:Pol f):Adm μ f := fun _ k=>(h.dec k).int
lemma Adm.add (h:Adm μ f) (k:Adm μ g):Adm μ fun x=>f x+g x := fun u d=>by simp only [add_mul]; /-> ⊢ Integrable (fun x => f x * u x + g x * u x) μ -/ exact (h u d).add (k u d)
lemma Adm.sub (h:Adm μ f) (k:Adm μ g):Adm μ fun x=>f x-g x := fun u d=>by simp only [sub_mul]; /-> ⊢ Integrable (fun x => f x * u x - g x * u x) μ -/ exact (h u d).sub (k u d)
lemma Adm.pm (h:Adm μ f) (k:Pol g):Adm μ fun x=>g x*f x := fun u d=>(h _ (k.dec d)).congr (.of_forall fun x=>by ring)
lemma Adm.cm (h:Adm μ f) (c:ℝ):Adm μ fun x=>c*f x := h.pm (.const c)
lemma Adm.eq (h:Adm μ f) (k:∀ x,g x=f x):Adm μ g := by rwa [funext k]
lemma Adm.sum {ι:Type} (s:Finset ι) {f:ι→E→ℝ} (h:∀ i∈s,Adm μ (f i)):Adm μ fun x=>∑ i∈s,f i x := by
  rw [←Finset.sum_fn]; /-> ⊢ Adm μ (∑ c ∈ s, f c) -/ exact sum_induction _ _ (fun _ _=>Adm.add) (Pol.const 0).adm h
lemma adm2 (L:E→L[ℝ]Space) (s:Function.Surjective L) (z:Space):Adm μ fun x=>‖L x-z‖⁻¹^2 := by
  intro f h
  --> f : E → ℝ;  h : Dec f  ⊢ Integrable (fun x => (fun x => ‖L x - z‖⁻¹ ^ 2) x * f x) μ
  obtain ⟨R,r⟩:=L.exists_rightInverse_of_surjective (LinearMap.range_eq_top.2 s)
  --> R : Space →L[ℝ] E;  r : L ∘SL R = ContinuousLinearMap.id ℝ Space
  let T:=ContinuousLinearEquiv.equivOfRightInverse L R fun x=>congr($r x)
  obtain ⟨C,e,c,he,a⟩:=(h.comp T.symm).ex
  --> C e : ℝ;  c : 0 ≤ C;  he : 0 < e
  --> a : ∀ (x : Space × ↥(↑L).ker), |f (T.symm x)| ≤ C * Real.exp (-e * ‖x‖)
  have i:Integrable fun x:Space=>‖x‖⁻¹^2*Real.exp (-(e/2)*‖x‖):=by
    rw [integrable_fun_norm_addHaar volume (f:=fun r=>r⁻¹^2*Real.exp (-(e/2)*r))]
    --> ⊢ IntegrableOn (fun y => y ^ (Module.finrank ℝ Space - 1) • (y⁻¹ ^ 2 * Real.exp (-(e / 2) * y))) (Set.Ioi 0) volume
    exact (exp_neg_integrableOn_Ioi 0 (half_pos he)).congr_fun (fun x (p:0<x)=>by simp [p.ne']) measurableSet_Ioi
  have j:=((i.comp_sub_right z).mul_prod ((Dec.exp (E:=L.ker) (half_pos he)).int (μ:=Measure.addHaar))).const_mul (C*Real.exp (e/2*‖z‖))
  --> j : Integrable (fun x => C * Real.exp (e / 2 * ‖z‖) * (‖x.1 - z‖⁻¹ ^ 2 * Real.exp (-(e / 2) * ‖x.1 - z‖) * Real.exp (-(e / 2) * ‖x.2‖))) (volume.prod Measure.addHaar)
  have k:=j.smul_measure_nnreal (c:=(μ.map T).addHaarScalarFactor (volume.prod Measure.addHaar))
  --> k : Integrable (fun x => C * Real.exp (e / 2 * ‖z‖) * (‖x.1 - z‖⁻¹ ^ 2 * Real.exp (-(e / 2) * ‖x.1 - z‖) * Real.exp (-(e / 2) * ‖x.2‖))) ((Measure.map (⇑T) μ).addHaarScalarFactor (volume.prod Measure.addHaar) • volume.prod Measure.addHaar)
  rw [←Measure.isAddLeftInvariant_eq_smul] at k
  --> k : Integrable … (Measure.map (⇑T) μ)
  have m:=h.1
  --> m : Measurable f
  refine (k.comp_measurable T.continuous.measurable).mono' (Measurable.aestronglyMeasurable (by fun_prop)) (.of_forall fun x=>?_)
  --> x : E
  --> ⊢ ‖(fun x => ‖L x - z‖⁻¹ ^ 2) x * f x‖ ≤ ((fun x => C * Real.exp (e / 2 * ‖z‖) * (‖x.1 - z‖⁻¹ ^ 2 * Real.exp (-(e / 2) * ‖x.1 - z‖) * Real.exp (-(e / 2) * ‖x.2‖))) ∘ ⇑T) x
  have b:=a (T x); rw [T.symm_apply_apply] at b
  --> b : |f x| ≤ C * Real.exp (-e * ‖T x‖)
  have t:(T x).1=L x:=rfl
  calc _ = ‖L x-z‖⁻¹^2*|f x|:=by simp
    _ ≤ ‖L x-z‖⁻¹^2*(C*Real.exp (e/2*‖z‖+ -(e/2)*‖L x-z‖+ -(e/2)*‖(T x).2‖)):=by
      grw [b]; gcongr 3; rw [←t]; /-> ⊢ -e * ‖T x‖ ≤ e / 2 * ‖z‖ + -(e / 2) * ‖(T x).1 - z‖ + -(e / 2) * ‖(T x).2‖ -/ nlinarith [norm_fst_le (T x),norm_snd_le (T x),norm_sub_le (T x).1 z]
    _ = _:=by simp only [Real.exp_add,Function.comp,t]; /-> ⊢ ‖L x - z‖⁻¹ ^ 2 * (C * (Real.exp (e / 2 * ‖z‖) * Real.exp (-(e / 2) * ‖L x - z‖) * Real.exp (-(e / 2) * ‖(T x).2‖))) = C * Real.exp (e / 2 * ‖z‖) * (‖L x - z‖⁻¹ ^ 2 * Real.exp (-(e / 2) * ‖L x - z‖) * Real.exp (-(e / 2) * ‖(T x).2‖)) -/ ring
lemma adm1 (L:E→L[ℝ]Space) (s:Function.Surjective L) (z:Space):Adm μ fun x=>‖L x-z‖⁻¹ := by
  intro f h
  --> f : E → ℝ;  h : Dec f  ⊢ Integrable (fun x => (fun x => ‖L x - z‖⁻¹) x * f x) μ
  have m:=h.1
  --> m : Measurable f
  refine ((adm2 L s z).add (Pol.const 1).adm _ h.abs).mono' (Measurable.aestronglyMeasurable (by fun_prop)) (.of_forall fun x=>?_)
  --> x : E  ⊢ ‖(fun x => ‖L x - z‖⁻¹) x * f x‖ ≤ (fun x => ‖L x - z‖⁻¹ ^ 2 + 1) x * |f x|
  simp only [norm_mul,norm_inv,abs_norm,Real.norm_eq_abs]; gcongr; /-> ⊢ ‖L x - z‖⁻¹ ≤ ‖L x - z‖⁻¹ ^ 2 + 1 -/ nlinarith [sq_nonneg (‖L x-z‖⁻¹-1)]
lemma aene (L:E→L[ℝ]Space) (s:Function.Surjective L) (z:Space):∀ᵐ x∂μ,0<‖L x-z‖ := by
  have:=(ae_comp_linearMap_mem_iff L.toLinearMap μ volume s (measurableSet_singleton z).compl).2 (Measure.ae_ne _ z)
  --> this : ∀ᵐ (x : E) ∂μ, ↑L x ∈ {z}ᶜ
  simpa [sub_eq_zero] using this
abbrev LD (f f':E→ℝ) (v:E):Prop := ∀ x,HasDerivAt (fun t:ℝ=>f (x+t•v)) (f' x) 0
lemma LD.mul {f' g':E→ℝ} {v} (h:LD f f' v) (k:LD g g' v):LD (fun x=>f x*g x) (fun x=>f' x*g x+f x*g' x) v := fun x=>by
  simpa using (h x).fun_mul (k x)
lemma LD.int {v} (l:LD f g v) (h:Dec f) (k:Dec g):∫ x,g x∂μ=0 := …  -- left out, as it's much like another proof
def pd (v:E) (f:E→ℝ) (x:E):ℝ := fderiv ℝ f x v
structure Nice (f:E→ℝ):Prop where
  s:ContDiff ℝ (⊤:ℕ∞) f
  d:Dec f
  p:∀ v,Dec (pd v f)
lemma ldpd (h:ContDiff ℝ (⊤:ℕ∞) f) (v):LD f (pd v f) v := fun x=>((h.differentiable (by simp)) x).hasFDerivAt.hasLineDerivAt v
lemma LD.pd {v} (l:LD f g v) (h:ContDiff ℝ (⊤:ℕ∞) f):pd v f=g := funext fun x=>(ldpd h v x).unique (l x)
lemma Nice.cs (h:ContDiff ℝ (⊤:ℕ∞) f) (c:HasCompactSupport f):Nice f :=
  ⟨h,.cs h.continuous c,fun v=>.cs ((h.continuous_fderiv (by simp)).clm_apply continuous_const) (c.fderiv_apply ℝ v)⟩
lemma pd_add (h:Nice f) (k:Nice g) (v):pd v (f+g)=pd v f+pd v g := LD.pd (fun x=>(ldpd h.s v x).add (ldpd k.s v x)) (h.s.add k.s)
lemma pd_smul (h:Nice f) (c:ℝ) (v):pd v (c•f)=c•pd v f := LD.pd (fun x=>(ldpd h.s v x).const_mul c) (h.s.const_smul c)
variable (E) in
def DS:Submodule ℝ (E→ℝ) := {carrier:={f|Dec f},add_mem':=Dec.add,zero_mem':=Dec.zero,smul_mem':=fun c _ h=>Dec.cm h c}
variable (E) in
def NS:Submodule ℝ (E→ℝ) where
  carrier:={f|Nice f}
  add_mem' h k:=⟨h.s.add k.s,h.d.add k.d,fun v=>by rw [pd_add h k]; /-> ⊢ Dec (pd v a✝ + pd v b✝) -/ exact (h.p v).add (k.p v)⟩
  zero_mem':=Nice.cs contDiff_const .zero
  smul_mem' c _ h:=⟨h.s.const_smul c,h.d.cm c,fun v=>by rw [pd_smul h]; /-> ⊢ Dec (c • pd v x✝) -/ exact (h.p v).cm c⟩
lemma ni (f:NS E):Nice f.1 := f.2
lemma de (f:DS E):Dec f.1 := f.2
def nd:NS E→ₗ[ℝ]DS E := ⟨⟨fun f=>⟨f.1,(ni f).d⟩,fun _ _=>rfl⟩,fun _ _=>rfl⟩
@[simp] lemma nd_v (f:NS E):(nd f).1=f.1 := rfl
def PD (v:E):NS E→ₗ[ℝ]DS E := ⟨⟨fun f=>⟨pd v f.1,(ni f).p v⟩,fun f g=>Subtype.ext (pd_add f.2 g.2 v)⟩,fun c f=>Subtype.ext (pd_smul f.2 c v)⟩
@[simp] lemma PD_v (v) (f:NS E):(PD v f).1=pd v f.1 := rfl
def WF {w:E→ℝ} (h:Adm μ w):DS E→ₗ[ℝ]DS E→ₗ[ℝ]ℝ := LinearMap.mk₂ ℝ (fun f g=>∫ x,w x*(f.1 x*g.1 x)∂μ)
  (fun a b c=>by rw [←integral_add (h _ ((de a).mul c.2)) (h _ ((de b).mul c.2))]; /-> ⊢ ∫ (x : E), w x * (↑(a + b) x * ↑c x) ∂μ = ∫ (a_1 : E), w a_1 * (↑a a_1 * ↑c a_1) + w a_1 * (↑b a_1 * ↑c a_1) ∂μ -/ simp [add_mul,mul_add])
  (fun a b c=>by rw [←integral_smul]; congr 1; ext; simp; /-> x✝ : E  ⊢ w x✝ * (a * ↑b x✝ * ↑c x✝) = a * (w x✝ * (↑b x✝ * ↑c x✝)) -/ ring)
  (fun a b c=>by rw [←integral_add (h _ ((de a).mul b.2)) (h _ ((de a).mul c.2))]; /-> ⊢ ∫ (x : E), w x * (↑a x * ↑(b + c) x) ∂μ = ∫ (a_1 : E), w a_1 * (↑a a_1 * ↑b a_1) + w a_1 * (↑a a_1 * ↑c a_1) ∂μ -/ simp [mul_add])
  (fun a b c=>by rw [←integral_smul]; congr 1; ext; simp; /-> x✝ : E  ⊢ w x✝ * (↑b x✝ * (a * ↑c x✝)) = a * (w x✝ * (↑b x✝ * ↑c x✝)) -/ ring)
lemma WF_v {w:E→ℝ} (h:Adm μ w) (f g):WF h f g=∫ x,w x*(f.1 x*g.1 x)∂μ := rfl
lemma WF_s {w:E→ℝ} (h:Adm μ w) (f g):WF h f g=WF h g f := by simp only [WF_v,mul_comm (f.1 _)]
lemma Adm.i {w:E→ℝ} (h:Adm μ w) (f g:DS E):Integrable (fun x=>w x*(f.1 x*g.1 x)) μ := h _ ((de f).mul g.2)
lemma Dec.l2 (h:Dec f):MemLp f 2 μ := (memLp_two_iff_integrable_sq h.1.aestronglyMeasurable).2 (by simpa [sq] using (h.mul h).int)
lemma Adm.l2 {w:E→ℝ} (h:Adm μ fun x=>w x^2) (m:Measurable w) (k:Dec f):MemLp (fun x=>w x*f x) 2 μ :=
  (memLp_two_iff_integrable_sq (m.mul k.1).aestronglyMeasurable).2 ((h _ (k.mul k)).congr (.of_forall fun x=>by simp; /-> ⊢ w x ^ 2 * (f x * f x) = (w x * f x) ^ 2 -/ ring))
lemma inL (h:MemLp f 2 μ) (k:MemLp g 2 μ):inner ℝ h.toLp k.toLp=∫ x,f x*g x∂μ := by
  rw [L2.inner_def]; apply integral_congr_ae
  --> ⊢ (fun a => ⟪↑↑(MemLp.toLp f h) a, ↑↑(MemLp.toLp g k) a⟫) =ᵐ[μ] fun a => f a * g a
  filter_upwards [h.coeFn_toLp,k.coeFn_toLp] with x a b; /-> x : E;  a : ↑↑(MemLp.toLp f h) x = f x;  b : ↑↑(MemLp.toLp g k) x = g x  ⊢ ⟪↑↑(MemLp.toLp f h) x, ↑↑(MemLp.toLp g k) x⟫ = f x * g x -/ simp [a,b,mul_comm]
variable (μ) in
def TL:DS E→ₗ[ℝ]Lp ℝ 2 μ := ⟨⟨fun f=>(de f).l2.toLp,fun _ _=>rfl⟩,fun _ _=>rfl⟩
lemma inT (f g:DS E):inner ℝ (TL μ f) (TL μ g)=∫ x,f.1 x*g.1 x∂μ := inL (de f).l2 (de g).l2
end
macro "ic" : tactic => `(tactic| (refine integral_congr_ae (.of_forall fun $(Lean.mkIdent `x)=>?_); try beta_reduce))
abbrev ek (k:Fin 3):Space := EuclideanSpace.single k 1
lemma nsq (x:Space):‖x‖^2=∑ k,x k^2 := by simp [EuclideanSpace.norm_sq_eq]
lemma admS (z:Space):Adm volume fun x:Space=>‖x-z‖⁻¹ := adm1 (.id ℝ Space) Function.surjective_id z
lemma admS2 (z:Space):Adm volume fun x:Space=>‖x-z‖⁻¹^2 := adm2 (.id ℝ Space) Function.surjective_id z
@[fun_prop] lemma polk (k:Fin 3):Pol fun x:Space=>x k := Pol.lin (EuclideanSpace.proj k)
/-- integrable, with a given integral -/
def HI {X:Type} [MeasureSpace X] (f:X→ℝ) (a:ℝ):Prop := Integrable f ∧ ∫ x,f x=a
section
variable {X:Type} [MeasureSpace X] {f g:X→ℝ} {a b:ℝ}
lemma HI.of (h:Integrable f):HI f (∫ x,f x) := ⟨h,rfl⟩
lemma HI.add (h:HI f a) (k:HI g b):HI (fun x=>f x+g x) (a+b) := ⟨h.1.add k.1,by rw [integral_add h.1 k.1,h.2,k.2]⟩
lemma HI.sub (h:HI f a) (k:HI g b):HI (fun x=>f x-g x) (a-b) := ⟨h.1.sub k.1,by rw [integral_sub h.1 k.1,h.2,k.2]⟩
lemma HI.cm (h:HI f a) (c:ℝ):HI (fun x=>c*f x) (c*a) := ⟨h.1.const_mul c,by rw [integral_const_mul,h.2]⟩
lemma HI.sum {ι:Type} (s:Finset ι) {f:ι→X→ℝ} {a:ι→ℝ} (h:∀ i∈s,HI (f i) (a i)):HI (fun x=>∑ i∈s,f i x) (∑ i∈s,a i) := …  -- left out, as it's much like another proof
lemma HI.su {ι:Type} [Fintype ι] {f:ι→X→ℝ} {a:ι→ℝ} (h:∀ i,HI (f i) (a i)):HI (fun x=>∑ i,f i x) (∑ i,a i) := .sum _ fun i _=>h i
lemma HI.eq (h:HI f a) (k:∀ x,g x=f x) (e:b=a):HI g b := by rwa [funext k,e]
lemma HI.nn (h:HI f a) (k:∀ᵐ x,0≤f x):0≤a := h.2 ▸ integral_nonneg_of_ae k
end
lemma sc2 {α β γ M:Type} [AddCommMonoid M] (s:Finset α) (t:Finset β) (u:Finset γ) (f:α→β→γ→M):∑ a∈s,∑ b∈t,∑ c∈u,f a b c=∑ c∈u,∑ a∈s,∑ b∈t,f a b c := (sum_congr rfl fun _ _=>sum_comm).trans sum_comm
lemma sc3 {α β γ δ:Type} (s:Finset α) (t:Finset β) (u:Finset γ) (v:Finset δ) (f:α→β→γ→δ→ℝ):∑ a∈s,∑ b∈t,∑ c∈u,∑ d∈v,f a b c d=∑ d∈v,∑ a∈s,∑ b∈t,∑ c∈u,f a b c d := (sum_congr rfl fun _ _=>sc2 ..).trans sum_comm
syntax "pull " num : tactic
macro_rules | `(tactic| pull $n) => if n.getNat=0 then `(tactic| rfl) else `(tactic| (apply Eq.trans; (focus (apply Finset.sum_congr rfl; intro _ _; pull $(Lean.quote (n.getNat-1)))); exact Finset.sum_comm))
syntax "sp" (ppSpace num)* : tactic
macro_rules
| `(tactic| sp) => `(tactic| first | done | with_reducible rfl | ring1 | skip)
| `(tactic| sp $n $m*) => `(tactic| (apply Eq.trans; (focus (pull $n)); refine Finset.sum_congr rfl fun _ _=>?_; sp $m*))
macro "sx" : tactic => `(tactic| simp only [Finset.mul_sum,Finset.sum_mul])
example (f:Fin 5→Fin 5→Fin 5→Fin 5→ℝ):∑ a,∑ b,∑ c,∑ d,f a b c d*2=∑ d,∑ b,∑ c,∑ a,2*f a b c d := by sp 3 1 1 0
end
section
open scoped RealInnerProductSpace
def XM (a:Fin 3→ℕ) (x:Space):ℝ := ∏ k,x k^a k
lemma XM3 (a x):XM a x=x 0^a 0*x 1^a 1*x 2^a 2 := Fin.prod_univ_three _
@[fun_prop] lemma polX (a):Pol (XM a) := by rw [funext (XM3 a)]; /-> ⊢ Pol fun x => x.ofLp 0 ^ a 0 * x.ofLp 1 ^ a 1 * x.ofLp 2 ^ a 2 -/ fun_prop
lemma XMs (a k x):XM (a+Pi.single k 1) x=x k*XM a x := by fin_cases k <;> simp [XM3] <;> ring
open FourierTransform in
lemma moments (h:Space→ℝ) (m:AEStronglyMeasurable h) (i:∀ p:Space→ℝ,Pol p→Integrable fun x=>p x*h x*Real.exp ‖x‖) (z:∀ a,∫ x,XM a x*h x=0):h=ᵐ[volume]0 := by
  let e (k x:Space):ℂ:=Complex.exp (⟪k,x⟫*Complex.I)
  have ne k x:‖e k x‖=1:=Complex.norm_exp_ofReal_mul_I _
  have I p (hp:Pol p) k:Integrable fun x=>((p x*h x:ℝ):ℂ)*e k x:=by
    refine (i p hp).norm.mono' ((Complex.continuous_ofReal.comp_aestronglyMeasurable (hp.1.aestronglyMeasurable.mul m)).mul (by fun_prop)) (.of_forall fun x=>?_)
    --> x : Space  ⊢ ‖↑(p x * h x) * e k x‖ ≤ ‖p x * h x * Real.exp ‖x‖‖
    simp [ne]; /-> ⊢ |p x| * |h x| ≤ |p x| * |h x| * Real.exp ‖x‖ -/ exact le_mul_of_one_le_right (by positivity) (by simp)
  let P k:=∀ a,∫ x,((XM a x*h x:ℝ):ℂ)*e k x=0
  have st k l (hl:‖l‖≤1) (p:P k):P (k+l):=by
    have pl n a:Pol fun x=>⟪l,x⟫^n*XM a x:=((Pol.lin (innerSL ℝ l)).pow n).mul (polX a)
    have q (n:ℕ):∀ a,∫ x,((⟪l,x⟫^n*XM a x*h x:ℝ):ℂ)*e k x=0:=by
      induction n with
      --> ⊢ ∀ (a : Fin 3 → ℕ), ∫ (x : Space), ↑(⟪l, x⟫ ^ 0 * XM a x * h x) * e k x = 0
      | zero => simpa [P] using p
      | succ n ih =>
        --> ih : ∀ (a : Fin 3 → ℕ), ∫ (x : Space), ↑(⟪l, x⟫ ^ n * XM a x * h x) * e k x = 0
        --> ⊢ ∀ (a : Fin 3 → ℕ), ∫ (x : Space), ↑(⟪l, x⟫ ^ (n + 1) * XM a x * h x) * e k x = 0
        intro a
        --> a : Fin 3 → ℕ
        have:=integral_finset_sum univ fun j _=>(I _ (pl n (a+Pi.single j 1)) k).const_mul (l j)
        --> this : ∫ (a_1 : Space), ∑ i, ↑(l.ofLp i) * (↑(⟪l, a_1⟫ ^ n * XM (a + Pi.single i 1) a_1 * h a_1) * e k a_1) = ∑ i, ∫ (a_1 : Space), ↑(l.ofLp i) * (↑(⟪l, a_1⟫ ^ n * XM (a + Pi.single i 1) a_1 * h a_1) * e k a_1)
        simp only [integral_const_mul,ih,mul_zero,sum_const_zero] at this
        --> this : ∫ (a_1 : Space), ∑ x, ↑(l.ofLp x) * (↑(⟪l, a_1⟫ ^ n * XM (a + Pi.single x 1) a_1 * h a_1) * e k a_1) = 0
        rw [←this]; ic; rw [pow_succ]; generalize ⟪l,x⟫^n=t; simp [XMs,PiLp.inner_apply,Fin.sum_univ_three]; /-> x : Space;  t : ℝ  ⊢ ↑t * (↑(x.ofLp 0) * ↑(l.ofLp 0) + ↑(x.ofLp 1) * ↑(l.ofLp 1) + ↑(x.ofLp 2) * ↑(l.ofLp 2)) * ↑(XM a x) * ↑(h x) * e k x = ↑(l.ofLp 0) * (↑t * (↑(x.ofLp 0) * ↑(XM a x)) * ↑(h x) * e k x) + ↑(l.ofLp 1) * (↑t * (↑(x.ofLp 1) * ↑(XM a x)) * ↑(h x) * e k x) + ↑(l.ofLp 2) * (↑t * (↑(x.ofLp 2) * ↑(XM a x)) * ↑(h x) * e k x) -/ ring
    intro a
    --> a : Fin 3 → ℕ  ⊢ ∫ (x : Space), ↑(XM a x * h x) * e (k + l) x = 0
    have ex (x:ℝ):HasSum (fun n:ℕ=>x^n/n.factorial) (Real.exp x):=Real.exp_eq_exp_ℝ ▸ NormedSpace.expSeries_div_hasSum_exp x
    have:=hasSum_integral_of_dominated_convergence (μ:=volume) (F:=fun (n:ℕ) x=>Complex.I^n/n.factorial*(((⟪l,x⟫^n*XM a x*h x:ℝ):ℂ)*e k x)) (f:=fun x=>((XM a x*h x:ℝ):ℂ)*e (k+l) x)
      (fun n x=>|XM a x*h x| *(‖x‖^n/n.factorial)) (fun n=>((I _ (pl n a) k).const_mul _).1) (fun n=>.of_forall fun x=>by
        --> n : ℕ;  x : Space
        --> ⊢ ‖Complex.I ^ n / ↑n.factorial * (↑(⟪l, x⟫ ^ n * XM a x * h x) * e k x)‖ ≤ |XM a x * h x| * (‖x‖ ^ n / ↑n.factorial)
        have:|⟪l,x⟫|≤‖x‖:=(abs_real_inner_le_norm _ _).trans (mul_le_of_le_one_left (by simp) hl)
        simp [ne]; grw [this]; apply le_of_eq; ring) (.of_forall fun x=>((ex _).mul_left _).summable)
      (by simpa [tsum_mul_left,(ex _).tsum_eq] using (i _ (polX a)).abs) (.of_forall fun x=>by
        --> x : Space
        --> ⊢ HasSum (fun n => Complex.I ^ n / ↑n.factorial * (↑(⟪l, x⟫ ^ n * XM a x * h x) * e k x)) (↑(XM a x * h x) * e (k + l) x)
        have:=(NormedSpace.expSeries_div_hasSum_exp (⟪l,x⟫*Complex.I)).mul_left (((XM a x*h x:ℝ):ℂ)*e k x)
        --> this : HasSum (fun i => ↑(XM a x * h x) * e k x * ((↑⟪l, x⟫ * Complex.I) ^ i / ↑i.factorial)) (↑(XM a x * h x) * e k x * NormedSpace.exp (↑⟪l, x⟫ * Complex.I))
        convert! this using 1
        --> ⊢ … = fun i => ↑(XM a x * h x) * e k x * ((↑⟪l, x⟫ * Complex.I) ^ i / ↑i.factorial)
        · ext n; push_cast; /-> n : ℕ  ⊢ Complex.I ^ n / ↑n.factorial * (↑⟪l, x⟫ ^ n * ↑(XM a x) * ↑(h x) * e k x) = ↑(XM a x) * ↑(h x) * e k x * ((↑⟪l, x⟫ * Complex.I) ^ n / ↑n.factorial) -/ ring
        --> ⊢ ↑(XM a x * h x) * e (k + l) x = ↑(XM a x * h x) * e k x * NormedSpace.exp (↑⟪l, x⟫ * Complex.I)
        · simp [e,←Complex.exp_eq_exp_ℂ,inner_add_left,add_mul,Complex.exp_add,mul_assoc])
    --> this : HasSum (fun n => ∫ (a_1 : Space), Complex.I ^ n / ↑n.factorial * (↑(⟪l, a_1⟫ ^ n * XM a a_1 * h a_1) * e k a_1)) (∫ (a_1 : Space), ↑(XM a a_1 * h a_1) * e (k + l) a_1)
    simp only [integral_const_mul,q,mul_zero] at this
    --> this : HasSum (fun n => 0) (∫ (a_1 : Space), ↑(XM a a_1 * h a_1) * e (k + l) a_1)
    exact this.unique hasSum_zero
  have al k:P k:=by
    obtain ⟨n,hn⟩:=exists_nat_gt ‖k‖
    --> n : ℕ;  hn : ‖k‖ < ↑n
    have n0:(0:ℝ)<n:=(norm_nonneg _).trans_lt hn
    have (j:ℕ):P ((j:ℝ)•(n:ℝ)⁻¹•k):=by
      induction j with
      --> ⊢ P (↑0 • (↑n)⁻¹ • k)
      | zero => intro a; /-> a : Fin 3 → ℕ  ⊢ ∫ (x : Space), ↑(XM a x * h x) * e (↑0 • (↑n)⁻¹ • k) x = 0 -/ simp [e,-Complex.ofReal_mul,integral_complex_ofReal,z]
      --> ih : P (↑j • (↑n)⁻¹ • k)  ⊢ P (↑(j + 1) • (↑n)⁻¹ • k)
      | succ j ih => simpa [add_smul] using st _ ((n:ℝ)⁻¹•k) (by simpa [norm_smul,inv_mul_le_one₀ n0] using hn.le) ih
    simpa [n0.ne'] using this n
  have i0:Integrable fun x=>(h x:ℂ):=by simpa [e] using I _ (.const 1) 0
  have f0 k:𝓕 (fun x=>(h x:ℂ)) k=0:=by
    rw [Real.fourier_eq',←al ((-2*Real.pi)•k) 0]; ic; /-> x : Space  ⊢ Complex.exp (↑(-2 * Real.pi * ⟪x, k⟫) * Complex.I) • ↑(h x) = ↑(XM 0 x * h x) * e ((-2 * Real.pi) • k) x -/ simp [e,XM,real_inner_smul_left,real_inner_comm x k,mul_comm]
  refine (ae_eq_zero_of_integral_contDiff_smul_eq_zero i0.locallyIntegrable fun g s c=>?_).mono fun x=>by simp
  --> g : Space → ℝ;  s : ContDiff ℝ (↑⊤) g;  c : HasCompactSupport g  ⊢ ∫ (x : Space), g x • ↑(h x) = 0
  let G:SchwartzMap Space ℂ:=(c.comp_left (g:=Complex.ofRealCLM) rfl).toSchwartzMap (Complex.ofRealCLM.contDiff.comp s)
  have:∫ x,𝓕 (𝓕⁻ G) x•(h x:ℂ)=∫ x,𝓕⁻ G x•𝓕 (fun x=>(h x:ℂ)) x:=by
    have:=VectorFourier.integral_fourierIntegral_smul_eq_flip (L:=innerₗ Space) Real.continuous_fourierChar continuous_inner ((𝓕⁻ G).integrable (μ:=volume)) i0
    --> this : ∫ (ξ : Space), VectorFourier.fourierIntegral 𝐞 volume (innerₗ Space) (⇑(𝓕⁻ G)) ξ • ↑(h ξ) ∂volume = ∫ (x : Space), (𝓕⁻ G) x • VectorFourier.fourierIntegral 𝐞 volume (innerₗ Space).flip (fun x => ↑(h x)) x ∂volume
    rw [flip_innerₗ] at this; /-> this : … = ∫ (x : Space), (𝓕⁻ G) x • VectorFourier.fourierIntegral 𝐞 volume (innerₗ Space) (fun x => ↑(h x)) x ∂volume -/ exact this
  simp [f0] at this; /-> this : ∫ (x : Space), G x * ↑(h x) = 0 -/ exact this

lemma ibp0 (f g:Space→ℝ) (k:Fin 3) (a:Integrable f) (b:Integrable g) (d:∀ x,x≠0→HasDerivAt (fun t:ℝ=>f (x+t•ek k)) (g x) 0):∫ x,g x=0 := …  -- left out, as it's proved elsewhere
lemma dnorm (x:Space) (h:x≠0) (k):HasDerivAt (fun t:ℝ=>‖x+t•ek k‖) (x k/‖x‖) 0 := by
  have:=((((hasDerivAt_id (0:ℝ)).smul_const (ek k)).const_add x).norm_sq).sqrt (by simpa)
  simp [EuclideanSpace.inner_single_right] at this
  exact this.congr_deriv (by ring)
def dn (a:Fin 3→ℕ) (k:Fin 3):Fin 3→ℕ := a-Pi.single k 1
lemma dXM (a k):LD (XM a) (fun x=>a k*XM (dn a k) x) (ek k) := fun x=>by
  --> ⊢ HasDerivAt (fun t => XM a (x + t • ek k)) ((fun x => ↑(a k) * XM (dn a k) x) x) 0
  have h j:=(((hasDerivAt_id (0:ℝ)).mul_const (ek k j)).const_add (x j)).fun_pow (a j)
  --> h : ∀ (j : Fin 3), HasDerivAt (fun i => (x.ofLp j + id i * (ek k).ofLp j) ^ a j) (↑(a j) * (x.ofLp j + id 0 * (ek k).ofLp j) ^ (a j - 1) * (1 * (ek k).ofLp j)) 0
  simp only [XM3]
  --> ⊢ HasDerivAt (fun t => (x + t • ek k).ofLp 0 ^ a 0 * (x + t • ek k).ofLp 1 ^ a 1 * (x + t • ek k).ofLp 2 ^ a 2) (↑(a k) * (x.ofLp 0 ^ dn a k 0 * x.ofLp 1 ^ dn a k 1 * x.ofLp 2 ^ dn a k 2)) 0
  refine (((h 0).fun_mul (h 1)).fun_mul (h 2)).congr_deriv ?_
  fin_cases k <;> simp [dn] <;> ring
lemma XMe (a k x):x k*(a k*XM (dn a k) x)=a k*XM a x := by
  have h (t:ℝ) (n:ℕ):t*(n*t^(n-1))=n*t^n:=by cases n <;> simp; /-> ⊢ t * ((↑n✝ + 1) * t ^ n✝) = (↑n✝ + 1) * t ^ (n✝ + 1) -/ ring
  have:=h (x k) (a k)
  --> this : x.ofLp k * (↑(a k) * x.ofLp k ^ (a k - 1)) = ↑(a k) * x.ofLp k ^ a k
  fin_cases k <;> simp [dn,XM3] at * <;> grind
def Rr (j:ℕ) (x:Space):ℝ := ‖x‖^j*Real.exp (-(5/2)*‖x‖)
def Rd (j:ℕ) (x:Space):ℝ := j*Rr (j-1) x-5/2*Rr j x
lemma Rs (j x):Rr (j+1) x=‖x‖*Rr j x := by unfold Rr; /-> ⊢ ‖x‖ ^ (j + 1) * Real.exp (-(5 / 2) * ‖x‖) = ‖x‖ * (‖x‖ ^ j * Real.exp (-(5 / 2) * ‖x‖)) -/ ring
lemma Rm (j:ℕ) (x):‖x‖*(j*Rr (j-1) x)=j*Rr j x := by cases j <;> simp [Rs]; /-> ⊢ ‖x‖ * ((↑n✝ + 1) * Rr n✝ x) = (↑n✝ + 1) * (‖x‖ * Rr n✝ x) -/ ring
lemma dRr (j) (x:Space) (h:x≠0) (k):HasDerivAt (fun t:ℝ=>Rr j (x+t•ek k)) (Rd j x*(x k/‖x‖)) 0 :=
  (((dnorm x h k).fun_pow j).fun_mul ((dnorm x h k).const_mul (-(5/2))).exp).congr_deriv (by simp [Rd,Rr]; /-> ⊢ ↑j * ‖x‖ ^ (j - 1) * (x.ofLp k / ‖x‖) * Real.exp (-(5 / 2 * ‖x‖)) + -(‖x‖ ^ j * (Real.exp (-(5 / 2 * ‖x‖)) * (5 / 2 * (x.ofLp k / ‖x‖)))) = (↑j * (‖x‖ ^ (j - 1) * Real.exp (-(5 / 2 * ‖x‖))) - 5 / 2 * (‖x‖ ^ j * Real.exp (-(5 / 2 * ‖x‖)))) * (x.ofLp k / ‖x‖) -/ ring)
lemma decR (j):Dec (Rr j) := (Pol.norm.pow j).dec (.exp (by norm_num))
lemma decRd (j):Dec (Rd j) := ((decR _).cm _).sub ((decR _).cm _)
lemma polu (k):Pol fun x:Space=>x k/‖x‖ := .bd (by fun_prop) 1 0 fun x=>by
  --> ⊢ |x.ofLp k / ‖x‖| ≤ 1 + |0| * ‖x‖
  simp [abs_div]; /-> ⊢ |x.ofLp k| / ‖x‖ ≤ 1 -/ exact div_le_one_of_le₀ (PiLp.norm_apply_le x k) (by simp)
def Mo (j:ℕ) (a:Fin 3→ℕ):DS Space := ⟨fun x=>XM a x*Rr j x,(polX a).dec (decR j)⟩
def Md (j:ℕ) (a:Fin 3→ℕ) (k:Fin 3):DS Space := ⟨fun x=>a k*XM (dn a k) x*Rr j x+XM a x*(Rd j x*(x k/‖x‖)),
  (((Pol.const _).mul (polX _)).dec (decR j)).add ((polX a).dec (((polu k).dec (decRd j)).eq fun _=>mul_comm _ _))⟩
def dg (j:ℕ) (a:Fin 3→ℕ) := j+a 0+a 1+a 2
def Lo (j:ℕ) (a:Fin 3→ℕ):DS Space := (j*(j+1+2*(a 0+a 1+a 2)):ℝ)•Mo (j-1) a+∑ k,((a k*dn a k k:ℕ):ℝ)•Mo (j+1) (dn (dn a k) k)
abbrev HP := DS Space×(Fin 3→DS Space)
def IP := WF (μ:=volume) (Pol.const (E:=Space) 1).adm
def IR := WF (admS 0)
def Wk (f:HP):Prop := ∀ k x,x≠0→HasDerivAt (fun t:ℝ=>f.1.1 (x+t•ek k)) ((f.2 k).1 x) 0
def MP (j:ℕ) (a:Fin 3→ℕ):HP := (Mo j a,Md j a)
lemma wkM (j a):Wk (MP j a) := fun k x h=>((dXM a k x).fun_mul (dRr j x h k)).congr_deriv (by simp [MP,Md])
def QF:HP→ₗ[ℝ]HP→ₗ[ℝ]ℝ := (25/4:ℝ)•IP.compl₁₂ (.fst ..) (.fst ..)+∑ k:Fin 3,IP.compl₁₂ (.proj k∘ₗ.snd ℝ _ _) (.proj k∘ₗ.snd ℝ _ _)
lemma QF_v (f g):QF f g=25/4*IP f.1 g.1+∑ k,IP (f.2 k) (g.2 k) := by simp [QF]
lemma hiW {w:Space→ℝ} (h:Adm volume w) (f g):HI (fun x=>w x*(f.1 x*g.1 x)) (WF h f g) := .of (h.i f g)
lemma weak (f:HP) (w:Wk f) (j a):QF f (MP j a)=IR f.1 ((5*(dg j a+1):ℝ)•Mo j a-Lo j a) := by
  let g k (x:Space):ℝ:=‖x‖*(a k*(dn a k k*XM (dn (dn a k) k) x)*Rr j x+2*(a k*XM (dn a k) x)*(Rd j x*(x k/‖x‖))+XM a x*(j*Rd (j-1) x-5/2*Rd j x)*(x k/‖x‖)^2)+XM a x*Rd j x*(1-(x k/‖x‖)^2)
  have pg k:Pol (g k):=by
    have:=Pol.norm (E:=Space)
    --> this : Pol fun x => ‖x‖
    exact (this.mul (((((Pol.const _).mul ((Pol.const _).mul (polX _))).mul (decR _).pol).add (((Pol.const _).mul ((Pol.const _).mul (polX _))).mul ((decRd _).pol.mul (polu k)))).add (((polX _).mul (((decRd _).cm _).sub ((decRd _).cm _)).pol).mul ((polu k).pow 2)))).add (((polX _).mul (decRd _).pol).mul ((Pol.const 1).sub ((polu k).pow 2)))
  have z k:HI (fun x=>(f.2 k).1 x*(Md j a k).1 x+‖x-0‖⁻¹*(g k x*f.1.1 x)) 0:=by
    have i:=((de (f.2 k)).mul (de (Md j a k))).int.add (admS 0 _ ((pg k).dec (de f.1)))
    --> i : Integrable ((fun x => ↑(f.2 k) x * ↑(Md j a k) x) + fun x => (fun x => ‖x - 0‖⁻¹) x * (g k x * ↑f.1 x)) volume
    refine ⟨i,ibp0 _ _ k ((de f.1).mul (de (Md j a k))).int i fun x h=>?_⟩
    --> x : Space;  h : x ≠ 0
    --> ⊢ HasDerivAt (fun t => ↑f.1 (x + t • ek k) * ↑(Md j a k) (x + t • ek k)) (↑(f.2 k) x * ↑(Md j a k) x + ‖x - 0‖⁻¹ * (g k x * ↑f.1 x)) 0
    have n:‖x‖≠0:=by simpa
    refine ((w k x h).fun_mul ((((dXM (dn a k) k x).const_mul (a k:ℝ)).fun_mul (dRr j x h k)).fun_add ((dXM a k x).fun_mul ((((dRr (j-1) x h k).const_mul (j:ℝ)).fun_sub ((dRr j x h k).const_mul (5/2))).fun_mul ((((hasDerivAt_id (0:ℝ)).mul_const (ek k k)).const_add (x k)).fun_div (dnorm x h k) (by simpa)))))).congr_deriv ?_
    simp [g,Md,Rd]; field_simp; ring
  have:=(((hiW (Pol.const 1).adm f.1 (Mo j a)).cm (25/4)).add (HI.su fun k=>hiW (Pol.const 1).adm (f.2 k) (Md j a k))).sub (HI.su z)
  --> this : HI (fun x => 25 / 4 * (1 * (↑f.1 x * ↑(Mo j a) x)) + ∑ i, 1 * (↑(f.2 i) x * ↑(Md j a i) x) - ∑ i, (↑(f.2 i) x * ↑(Md j a i) x + ‖x - 0‖⁻¹ * (g i x * ↑f.1 x))) (25 / 4 * ((WF ⋯) f.1) (Mo j a) + ∑ i, ((WF ⋯) (f.2 i)) (Md j a i) - ∑ i, 0)
  rw [sum_const_zero,sub_zero] at this
  --> this : HI … (25 / 4 * ((WF ⋯) f.1) (Mo j a) + ∑ i, ((WF ⋯) (f.2 i)) (Md j a i))
  rw [QF_v]; refine this.2.symm.trans (integral_congr_ae ?_)
  --> ⊢ (fun x => 25 / 4 * (1 * (↑f.1 x * ↑(Mo j a) x)) + ∑ i, 1 * (↑(f.2 i) x * ↑(Md j a i) x) - ∑ i, (↑(f.2 i) x * ↑(Md j a i) x + ‖x - 0‖⁻¹ * (g i x * ↑f.1 x))) =ᵐ[volume] fun x => (fun x => ‖x - 0‖⁻¹) x * (↑f.1 x * ↑… x)
  filter_upwards [Measure.ae_ne volume 0] with x h
  --> x : Space;  h : x ≠ 0  ⊢ … = ‖x - 0‖⁻¹ * …
  have n:‖x‖≠0:=by simpa
  have e k:g k x=a k*dn a k k*XM (dn (dn a k) k) x*Rr (j+1) x+(2*a k+1)*XM a x*Rd j x+XM a x*(‖x‖*(j*Rd (j-1) x-5/2*Rd j x)-Rd j x)*(x k^2/‖x‖^2):=by
    simp only [g,Rs]; field_simp; linear_combination 2*‖x‖^2*Rd j x*2/2*2*XMe a k x
  have u:∑ k,x k^2/‖x‖^2=1:=by rw [←sum_div,←nsq]; /-> ⊢ ‖x‖ ^ 2 / ‖x‖ ^ 2 = 1 -/ simp [n]
  have r:‖x‖*(j*Rd (j-1) x)=j*(j-1)*Rr (j-1) x-5/2*j*Rr j x:=by
    rcases j with _|j
    --> z : ∀ (k : Fin 3), HI (fun x => ↑(f.2 k) x * ↑(Md 0 a k) x + ‖x - 0‖⁻¹ * (g k x * ↑f.1 x)) 0
    --> this : HI (fun x => 25 / 4 * (1 * (↑f.1 x * ↑(Mo 0 a) x)) + ∑ i, 1 * (↑(f.2 i) x * ↑(Md 0 a i) x) - ∑ i, (↑(f.2 i) x * ↑(Md 0 a i) x + ‖x - 0‖⁻¹ * (g i x * ↑f.1 x))) (25 / 4 * ((WF ⋯) f.1) (Mo 0 a) + ∑ i, ((WF ⋯) (f.2 i)) (Md 0 a i))
    --> e : ∀ (k : Fin 3), g k x = … * Rr (0 + 1) x + (2 * ↑(a k) + 1) * XM a x * Rd 0 x + XM a x * (‖x‖ * (↑0 * Rd (0 - 1) x - 5 / 2 * Rd 0 x) - Rd 0 x) * (x.ofLp k ^ 2 / ‖x‖ ^ 2)
    --> ⊢ ‖x‖ * (↑0 * Rd (0 - 1) x) = ↑0 * (↑0 - 1) * Rr (0 - 1) x - 5 / 2 * ↑0 * Rr 0 x
    · simp
    --> z : ∀ (k : Fin 3), HI (fun x => ↑(f.2 k) x * ↑(Md (j + 1) a k) x + ‖x - 0‖⁻¹ * (g k x * ↑f.1 x)) 0
    --> this : HI (fun x => 25 / 4 * (1 * (↑f.1 x * ↑(Mo (j + 1) a) x)) + ∑ i, 1 * (↑(f.2 i) x * ↑(Md (j + 1) a i) x) - ∑ i, (↑(f.2 i) x * ↑(Md (j + 1) a i) x + ‖x - 0‖⁻¹ * (g i x * ↑f.1 x))) (25 / 4 * ((WF ⋯) f.1) (Mo (j + 1) a) + ∑ i, ((WF ⋯) (f.2 i)) (Md (j + 1) a i))
    --> e : ∀ (k : Fin 3), g k x = … * Rr (j + 1 + 1) x + (2 * ↑(a k) + 1) * XM a x * Rd (j + 1) x + XM a x * (‖x‖ * (↑(j + 1) * Rd (j + 1 - 1) x - 5 / 2 * Rd (j + 1) x) - Rd (j + 1) x) * (x.ofLp k ^ 2 / ‖x‖ ^ 2)
    --> ⊢ ‖x‖ * (↑(j + 1) * Rd (j + 1 - 1) x) = ↑(j + 1) * (↑(j + 1) - 1) * Rr (j + 1 - 1) x - 5 / 2 * ↑(j + 1) * Rr (j + 1) x
    · simp [Rd,Rs]; /-> ⊢ ‖x‖ * ((↑j + 1) * (↑j * Rr (j - 1) x - 5 / 2 * Rr j x)) = (↑j + 1) * ↑j * Rr j x - 5 / 2 * (↑j + 1) * (‖x‖ * Rr j x) -/ linear_combination (j+1)*Rm j x
  have s:∑ k,g k x=25/4*‖x‖*(Mo j a).1 x-((5*(dg j a+1):ℝ)•Mo j a-Lo j a).1 x:=by
    simp only [e]; rw [sum_add_distrib,←mul_sum,u,mul_sub ‖x‖,r]
    --> ⊢ ∑ x_1, (↑(a x_1) * ↑(dn a x_1 x_1) * XM (dn (dn a x_1) x_1) x * Rr (j + 1) x + (2 * ↑(a x_1) + 1) * XM a x * Rd j x) + XM a x * (↑j * (↑j - 1) * Rr (j - 1) x - 5 / 2 * ↑j * Rr j x - ‖x‖ * (5 / 2 * Rd j x) - Rd j x) * 1 = …
    simp [Lo,Mo,Fin.sum_univ_three,dg,Rd]; linear_combination -5/2*XM a x*Rm j x
  simp only [sum_add_distrib,←mul_sum,←sum_mul,s,sub_zero]; field_simp; /-> ⊢ (25 * ↑f.1 x * ↑(Mo j a) x + 4 * ∑ x_1, ↑(f.2 x_1) x * ↑(Md j a x_1) x) * ‖x‖ - ((4 * ∑ x_1, ↑(f.2 x_1) x * ↑(Md j a x_1) x) * ‖x‖ + ↑f.1 x * (25 * ↑(Mo j a) x * ‖x‖ - 4 * …)) = 4 * ↑f.1 x * ↑((5 * (↑(dg j a) + 1)) • Mo j a - Lo j a) x -/ ring
def WS:Submodule ℝ HP where
  carrier:={f|Wk f}
  add_mem' a b k x h:=(a k x h).add (b k x h)
  zero_mem' k x h:=hasDerivAt_const (0:ℝ) (0:ℝ)
  smul_mem' c _ a k x h:=(a k x h).const_mul c
open Submodule in
lemma ladder {V H:Type} [AddCommGroup V] [Module ℝ V] [NormedAddCommGroup H] [InnerProductSpace ℝ H] (J:V→ₗ[ℝ]H) (Q:V→ₗ[ℝ]V→ₗ[ℝ]ℝ) (D:Submodule ℝ V) (W:ℕ→Submodule ℝ V)
  (mo:Monotone W) (fd:∀ d,FiniteDimensional ℝ (W d)) (wd:∀ d,W d≤D) (qs:∀ f g,Q f g=Q g f) (qp:∀ f,0≤Q f f)
  (tr:∀ d,∀ g∈W (d+1),∀ f∈D,(∀ u∈W d,⟪J f,J u⟫=0)→Q f g=5*(d+1)*⟪J f,J g⟫)
  (f:V) (hf:f∈D) (ds:∀ e>0,∃ d,∃ g∈W d,‖J f-J g‖<e) (o:∀ u∈W 3,⟪J f,J u⟫=0):20*⟪J f,J f⟫≤Q f f := by
  have st d (h:3≤d):∃ r∈D,f-r∈W d ∧ (∀ u∈W d,⟪J r,J u⟫=0) ∧ Q r r-20*⟪J r,J r⟫≤Q f f-20*⟪J f,J f⟫:=by
    induction d,h using Nat.le_induction with
    --> ⊢ ∃ r ∈ D, f - r ∈ W 3 ∧ (∀ u ∈ W 3, ⟪J r, J u⟫ = 0) ∧ (Q r) r - 20 * ⟪J r, J r⟫ ≤ (Q f) f - 20 * ⟪J f, J f⟫
    | base => exact ⟨f,hf,by simp,o,le_rfl⟩
    | succ d h ih =>
      --> ih : ∃ r ∈ D, f - r ∈ W d ∧ (∀ u ∈ W d, ⟪J r, J u⟫ = 0) ∧ (Q r) r - 20 * ⟪J r, J r⟫ ≤ (Q f) f - 20 * ⟪J f, J f⟫
      --> ⊢ ∃ r ∈ D, f - r ∈ W (d + 1) ∧ (∀ u ∈ W (d + 1), ⟪J r, J u⟫ = 0) ∧ …
      obtain ⟨r,a,b,c,e⟩:=ih
      --> r : V;  a : r ∈ D;  b : f - r ∈ W d;  c : ∀ u ∈ W d, ⟪J r, J u⟫ = 0
      --> e : (Q r) r - 20 * ⟪J r, J r⟫ ≤ (Q f) f - 20 * ⟪J f, J f⟫
      obtain ⟨_,⟨g,m,rfl⟩,p⟩:=HasOrthogonalProjection.exists_orthogonal (K:=(W (d+1)).map J) (J r)
      --> g : V;  m : g ∈ ↑(W (d + 1));  p : J r - J g ∈ (Submodule.map J (W (d + 1)))ᗮ
      have o u (k:u∈W (d+1)):⟪J (r-g),J u⟫=0:=by rw [map_sub,real_inner_comm]; /-> ⊢ ⟪J u, J r - J g⟫ = 0 -/ exact p _ ⟨u,k,rfl⟩
      have l:=mo d.le_succ
      --> l : W d ≤ W d.succ
      have n:=D.sub_mem a (wd _ m)
      --> n : r - g ∈ D
      refine ⟨r-g,n,by rw [←sub_add]; exact add_mem (l b) m,o,le_trans ?_ e⟩
      --> ⊢ (Q (r - g)) (r - g) - 20 * ⟪J (r - g), J (r - g)⟫ ≤ (Q r) r - 20 * ⟪J r, J r⟫
      have x:=tr d g m r a c; have y:=tr d g m _ n fun u k=>o u (l k); have z:=o g m
      --> x : (Q r) g = 5 * (↑d + 1) * ⟪J r, J g⟫;  y : (Q (r - g)) g = 5 * (↑d + 1) * ⟪J (r - g), J g⟫
      --> z : ⟪J (r - g), J g⟫ = 0
      rw [z] at y
      --> y : (Q (r - g)) g = 5 * (↑d + 1) * 0
      simp only [map_sub,LinearMap.sub_apply,inner_sub_left,inner_sub_right,qs g r,real_inner_comm (J r) (J g)] at *
      --> o : ∀ u ∈ W (d + 1), ⟪J r, J u⟫ - ⟪J g, J u⟫ = 0;  y : (Q r) g - (Q g) g = 5 * (↑d + 1) * 0
      --> z : ⟪J r, J g⟫ - ⟪J g, J g⟫ = 0
      --> ⊢ (Q r) r - (Q r) g - ((Q r) g - (Q g) g) - 20 * (⟪J r, J r⟫ - ⟪J r, J g⟫ - (⟪J r, J g⟫ - ⟪J g, J g⟫)) ≤ (Q r) r - 20 * ⟪J r, J r⟫
      have:(3:ℝ)≤d:=mod_cast h
      rw [sub_eq_zero.1 z] at x
      --> x : (Q r) g = 5 * (↑d + 1) * ⟪J g, J g⟫
      nlinarith [real_inner_self_nonneg (x:=J g)]
  refine le_of_forall_pos_le_add fun e he=>?_
  --> e : ℝ;  he : 0 < e  ⊢ 20 * ⟪J f, J f⟫ ≤ (Q f) f + e
  obtain ⟨d,g,m,l⟩:=ds √(e/20) (by positivity)
  --> d : ℕ;  g : V;  m : g ∈ W d;  l : ‖J f - J g‖ < √(e / 20)
  obtain ⟨r,a,b,c,k⟩:=st (d+3) (by omega)
  --> r : V;  a : r ∈ D;  b : f - r ∈ W (d + 3);  c : ∀ u ∈ W (d + 3), ⟪J r, J u⟫ = 0
  --> k : (Q r) r - 20 * ⟪J r, J r⟫ ≤ (Q f) f - 20 * ⟪J f, J f⟫
  have:=norm_add_sq_real (J r) (J (f-r-g))
  --> this : ‖J r + J (f - r - g)‖ ^ 2 = ‖J r‖ ^ 2 + 2 * ⟪J r, J (f - r - g)⟫ + ‖J (f - r - g)‖ ^ 2
  rw [c _ (sub_mem b (mo (by omega) m)),show J r+J (f-r-g)=J f-J g by simp; abel] at this
  --> this : ‖J f - J g‖ ^ 2 = ‖J r‖ ^ 2 + 2 * 0 + ‖J (f - r - g)‖ ^ 2
  rw [Real.lt_sqrt (by simp)] at l
  --> l : ‖J f - J g‖ ^ 2 < e / 20
  linarith [qp r,real_inner_self_eq_norm_sq (J r),sq_nonneg ‖J (f-r-g)‖]
lemma jl2 (f:DS Space):MemLp (fun x=>√‖x‖⁻¹*f.1 x) 2 volume := Adm.l2 ((admS 0).eq fun x=>by simp) (by fun_prop) f.2
def JR:DS Space→ₗ[ℝ]Lp ℝ 2 (volume:Measure Space) where
  toFun f:=(jl2 f).toLp
  map_add' f g:=by rw [←MemLp.toLp_add]; congr 1; ext; /-> x✝ : Space  ⊢ √‖x✝‖⁻¹ * ↑(f + g) x✝ = ((fun x => √‖x‖⁻¹ * ↑f x) + fun x => √‖x‖⁻¹ * ↑g x) x✝ -/ simp [mul_add]
  map_smul' c f:=by rw [←MemLp.toLp_const_smul]; congr 1; ext; simp; /-> x✝ : Space  ⊢ (√‖x✝‖)⁻¹ * (c * ↑f x✝) = c * ((√‖x✝‖)⁻¹ * ↑f x✝) -/ ring
lemma JRi (f g):⟪JR f,JR g⟫=IR f g := (inL (jl2 f) (jl2 g)).trans (by ic; /-> x : Space  ⊢ √‖x‖⁻¹ * ↑f x * (√‖x‖⁻¹ * ↑g x) = ‖x - 0‖⁻¹ * (↑f x * ↑g x) -/ rw [mul_mul_mul_comm,Real.mul_self_sqrt (by simp),sub_zero])
def WD (d:ℕ):Submodule ℝ HP := .span ℝ ((fun p:ℕ×(Fin 3→ℕ)=>MP p.1 p.2) '' {p|dg p.1 p.2<d})
lemma WDm {j a d} (h:dg j a<d):MP j a∈WD d := Submodule.subset_span ⟨(j,a),h,rfl⟩
def b14:Fin 14→DS Space := fun i=>Mo (if i.1<4 then 1 else 0) (![![0,0,0],![1,0,0],![0,1,0],![0,0,1],![0,0,0],![1,0,0],![0,1,0],![0,0,1],![2,0,0],![0,2,0],![0,0,2],![1,1,0],![1,0,1],![0,1,1]] i)
lemma hydro (f:HP) (w:Wk f) (o:∀ i,IR f.1 (b14 i)=0):20*IR f.1 f.1≤QF f f := by
  let J:HP→ₗ[ℝ]_:=JR∘ₗ.fst ℝ _ _
  have ji (f g:HP):⟪J f,J g⟫=IR f.1 g.1:=JRi _ _
  have mo:Monotone WD:=fun a b h=>Submodule.span_mono (Set.image_mono fun p k=>lt_of_lt_of_le k h)
  rw [←ji]
  --> ⊢ 20 * ⟪J f, J f⟫ ≤ (QF f) f
  refine ladder J QF WS WD mo (fun d=>?_) (fun d=>Submodule.span_le.2 ?_) (fun f g=>?_) (fun f=>?_) ?_ f w ?_ ?_
  --> d : ℕ  ⊢ FiniteDimensional ℝ ↥(WD d)
  · refine FiniteDimensional.span_of_finite _ (.image _ (((Set.finite_Iic d).prod (Set.Finite.pi' fun _:Fin 3=>Set.finite_Iic d)).subset fun p (h:_<d)=>?_))
    --> p : ℕ × (Fin 3 → ℕ);  h : dg p.1 p.2 < d  ⊢ p ∈ Set.Iic d ×ˢ {f | ∀ (i : Fin 3), f i ∈ Set.Iic d}
    unfold dg at h; /-> h : p.1 + p.2 0 + p.2 1 + p.2 2 < d -/ exact ⟨by simp; omega,fun k=>by fin_cases k <;> simp <;> omega⟩
  --> d : ℕ  ⊢ (fun p => MP p.1 p.2) '' {p | dg p.1 p.2 < d} ⊆ ↑WS
  · rintro _ ⟨p,_,rfl⟩; /-> p : ℕ × (Fin 3 → ℕ);  left✝ : p ∈ {p | dg p.1 p.2 < d}  ⊢ (fun p => MP p.1 p.2) p ∈ ↑WS -/ exact wkM _ _
  --> w : Wk f✝;  o : ∀ (i : Fin 14), (IR f✝.1) (b14 i) = 0;  g : HP  ⊢ (QF f) g = (QF g) f
  · simp only [QF_v,IP,WF_s _ f.1,WF_s _ (f.2 _)]
  --> w : Wk f✝;  o : ∀ (i : Fin 14), (IR f✝.1) (b14 i) = 0  ⊢ 0 ≤ (QF f) f
  · have p g:0≤IP g g:=integral_nonneg fun x=>by simp [mul_self_nonneg]
    rw [QF_v,Fin.sum_univ_three]; /-> ⊢ 0 ≤ 25 / 4 * (IP f.1) f.1 + ((IP (f.2 0)) (f.2 0) + (IP (f.2 1)) (f.2 1) + (IP (f.2 2)) (f.2 2)) -/ linarith [p f.1,p (f.2 0),p (f.2 1),p (f.2 2)]
  --> ⊢ ∀ (d : ℕ), ∀ g ∈ WD (d + 1), ∀ f ∈ WS, (∀ u ∈ WD d, ⟪J f, J u⟫ = 0) → (QF f) g = 5 * (↑d + 1) * ⟪J f, J g⟫
  · intro d g m f w o; simp only [ji] at o ⊢
    --> w✝ : Wk f✝;  o✝ : ∀ (i : Fin 14), (IR f✝.1) (b14 i) = 0;  d : ℕ;  g : HP;  m : g ∈ WD (d + 1)
    --> w : f ∈ WS;  o : ∀ u ∈ WD d, (IR f.1) u.1 = 0  ⊢ (QF f) g = 5 * (↑d + 1) * (IR f.1) g.1
    have o' j a (h:dg j a<d):IR f.1 (Mo j a)=0:=o _ (WDm h)
    induction m using Submodule.span_induction with
    --> ⊢ (QF f) 0 = 5 * (↑d + 1) * (IR f.1) 0.1
    | zero => simp
    --> x y : HP;  hx✝ : x ∈ Submodule.span ℝ ((fun p => MP p.1 p.2) '' {p | dg p.1 p.2 < d + 1})
    --> hy✝ : y ∈ Submodule.span ℝ ((fun p => MP p.1 p.2) '' {p | dg p.1 p.2 < d + 1})
    --> a : (QF f) x = 5 * (↑d + 1) * (IR f.1) x.1;  b : (QF f) y = 5 * (↑d + 1) * (IR f.1) y.1
    --> ⊢ (QF f) (x + y) = 5 * (↑d + 1) * (IR f.1) (x + y).1
    | add x y _ _ a b => simp [a,b,mul_add]
    --> c : ℝ;  x : HP;  hx✝ : x ∈ Submodule.span ℝ ((fun p => MP p.1 p.2) '' {p | dg p.1 p.2 < d + 1})
    --> a : (QF f) x = 5 * (↑d + 1) * (IR f.1) x.1  ⊢ (QF f) (c • x) = 5 * (↑d + 1) * (IR f.1) (c • x).1
    | smul c x _ a => simp [a]; /-> ⊢ c * (5 * (↑d + 1) * (IR f.1) x.1) = 5 * (↑d + 1) * (c * (IR f.1) x.1) -/ ring
    | mem x h =>
      --> x : HP;  h : x ∈ (fun p => MP p.1 p.2) '' {p | dg p.1 p.2 < d + 1}
      --> ⊢ (QF f) x = 5 * (↑d + 1) * (IR f.1) x.1
      obtain ⟨⟨j,a⟩,h:dg j a<d+1,rfl⟩:=h
      --> j : ℕ;  a : Fin 3 → ℕ;  h : dg j a < d + 1
      --> ⊢ (QF f) ((fun p => MP p.1 p.2) (j, a)) = 5 * (↑d + 1) * (IR f.1) ((fun p => MP p.1 p.2) (j, a)).1
      have:IR f.1 (Lo j a)=0:=by
        simp only [Lo,map_add,map_sum,map_smul]; rw [sum_eq_zero,add_zero]
        --> ⊢ (↑j * (↑j + 1 + 2 * (↑(a 0) + ↑(a 1) + ↑(a 2)))) • (IR f.1) (Mo (j - 1) a) = 0
        · by_cases z:j=0; simp [z]; /-> z : ¬j = 0 -/ rw [o' _ _ (by unfold dg at *; omega),smul_zero]
        --> ⊢ ∀ x ∈ univ, ↑(a x * dn a x x) • (IR f.1) (Mo (j + 1) (dn (dn a x) x)) = 0
        · intro k _; by_cases z:dn a k k=0; /-> k : Fin 3;  a✝ : k ∈ univ;  z : dn a k k = 0  ⊢ ↑(a k * dn a k k) • (IR f.1) (Mo (j + 1) (dn (dn a k) k)) = 0 -/ simp [z]
          --> k : Fin 3;  a✝ : k ∈ univ;  z : ¬dn a k k = 0
          --> ⊢ ↑(a k * dn a k k) • (IR f.1) (Mo (j + 1) (dn (dn a k) k)) = 0
          rw [o' _ _ (by fin_cases k <;> simp [dg,dn] at h z ⊢ <;> omega),smul_zero]
      rw [weak f w,map_sub,this]
      --> ⊢ (IR f.1) ((5 * (↑(dg (j, a).1 (j, a).2) + 1)) • Mo (j, a).1 (j, a).2) - 0 = …
      rcases Nat.lt_succ_iff_lt_or_eq.1 h with l|l
      --> l : dg j a < d
      · simp [MP,o' _ _ l]
      --> l : dg j a = d
      · simp [MP,l]
  --> ⊢ ∀ e > 0, ∃ d, ∃ g ∈ WD d, ‖J f - J g‖ < e
  · have:((⨆ d,WD d).map J).topologicalClosure=⊤:=by
      rw [Submodule.topologicalClosure_eq_top_iff,Submodule.eq_bot_iff]; intro g h
      --> g : ↥(Lp ℝ 2 volume);  h : g ∈ (Submodule.map J (⨆ d, WD d))ᗮ  ⊢ g = 0
      have:=moments (fun x=>√‖x‖⁻¹*Rr 0 x*g x) ((jl2 ⟨_,decR 0⟩).1.mul (Lp.memLp g).1) (fun p hp=>
        ((jl2 ⟨_,hp.dec (.exp (e:=3/2) (by norm_num))⟩).integrable_mul (Lp.memLp g)).congr (.of_forall fun x=>by
          --> p : Space → ℝ;  hp : Pol p;  x : Space
          --> ⊢ ((fun x => √‖x‖⁻¹ * ↑⟨fun x => p x * Real.exp (-(3 / 2) * ‖x‖), ⋯⟩ x) * ↑↑g) x = (fun x => p x * (√‖x‖⁻¹ * Rr 0 x * ↑↑g x) * Real.exp ‖x‖) x
          simp only [Pi.mul_apply,Rr]; rw [show -(3/2)*‖x‖=-(5/2)*‖x‖+‖x‖ by ring,Real.exp_add]; ring)) fun a=>by
        --> a : Fin 3 → ℕ  ⊢ ∫ (x : Space), XM a x * (√‖x‖⁻¹ * Rr 0 x * ↑↑g x) = 0
        have k:=inL (jl2 (Mo 0 a)) (Lp.memLp g); rw [Lp.toLp_coeFn] at k
        --> k : ⟪MemLp.toLp (fun x => √‖x‖⁻¹ * ↑(Mo 0 a) x) ⋯, g⟫ = ∫ (x : Space), √‖x‖⁻¹ * ↑(Mo 0 a) x * ↑↑g x
        refine Eq.trans ?_ (k.symm.trans (h _ ⟨MP 0 a,Submodule.mem_iSup_of_mem _ (WDm (Nat.lt_succ_self _)),rfl⟩)); ic; simp only [Mo]; /-> x : Space  ⊢ XM a x * (√‖x‖⁻¹ * Rr 0 x * ↑↑g x) = √‖x‖⁻¹ * (XM a x * Rr 0 x) * ↑↑g x -/ ring
      --> this : (fun x => √‖x‖⁻¹ * Rr 0 x * ↑↑g x) =ᵐ[volume] 0
      rw [Lp.eq_zero_iff_ae_eq_zero]; filter_upwards [this,Measure.ae_ne volume 0] with x a b
      --> x : Space;  a : √‖x‖⁻¹ * Rr 0 x * ↑↑g x = 0 x;  b : x ≠ 0  ⊢ ↑↑g x = 0 x
      simpa [Rr,b] using a
    intro e he
    --> e : ℝ;  he : e > 0
    obtain ⟨_,⟨g,m,rfl⟩,l⟩:=(Submodule.dense_iff_topologicalClosure_eq_top.2 this).exists_dist_lt (J f) he
    --> g : HP;  m : g ∈ ↑(⨆ d, WD d);  l : dist (J f) (J g) < e
    obtain ⟨d,m⟩:=(Submodule.mem_iSup_of_directed _ mo.directed_le).1 m
    --> d : ℕ;  m : g ∈ WD d
    exact ⟨d,g,m,by rwa [←dist_eq_norm]⟩
  --> ⊢ ∀ u ∈ WD 3, ⟪J f, J u⟫ = 0
  · simp only [ji]
    --> ⊢ ∀ u ∈ WD 3, (IR f.1) u.1 = 0
    refine fun u m=>(Submodule.span_le (p:=(IR f.1∘ₗLinearMap.fst ℝ _ _).ker)).2 ?_ m
    --> u : HP;  m : u ∈ WD 3
    --> ⊢ (fun p => MP p.1 p.2) '' {p | dg p.1 p.2 < 3} ⊆ ↑(IR f.1 ∘ₗ LinearMap.fst ℝ (↥(DS Space)) (Fin 3 → ↥(DS Space))).ker
    rintro _ ⟨⟨j,a⟩,h:dg j a<3,rfl⟩
    --> j : ℕ;  a : Fin 3 → ℕ;  h : dg j a < 3
    --> ⊢ (fun p => MP p.1 p.2) (j, a) ∈ ↑(IR f.1 ∘ₗ LinearMap.fst ℝ (↥(DS Space)) (Fin 3 → ↥(DS Space))).ker
    obtain ⟨x,y,z,rfl⟩:∃ x y z,a=![x,y,z]:=⟨a 0,a 1,a 2,by ext k; /-> k : Fin 3  ⊢ a k = ![a 0, a 1, a 2] k -/ fin_cases k <;> rfl⟩
    --> ⊢ (fun p => MP p.1 p.2) (j, ![x, y, z]) ∈ ↑(IR f.1 ∘ₗ LinearMap.fst ℝ (↥(DS Space)) (Fin 3 → ↥(DS Space))).ker
    change IR f.1 (Mo j ![x,y,z])=0; change j+x+y+z<3 at h
    have e:Mo 2 ![0,0,0]=Mo 0 ![2,0,0]+Mo 0 ![0,2,0]+Mo 0 ![0,0,2]:=by ext x; simp [Mo,XM3,Rr,nsq,Fin.sum_univ_three]; /-> h : j + x✝ + y + z < 3;  x : Space  ⊢ (x.ofLp 0 ^ 2 + x.ofLp 1 ^ 2 + x.ofLp 2 ^ 2) * Real.exp (-(5 / 2 * ‖x‖)) = x.ofLp 0 ^ 2 * Real.exp (-(5 / 2 * ‖x‖)) + x.ofLp 1 ^ 2 * Real.exp (-(5 / 2 * ‖x‖)) + x.ofLp 2 ^ 2 * Real.exp (-(5 / 2 * ‖x‖)) -/ ring
    simp [Fin.forall_fin_succ,b14] at o
    have:j<3:=by omega
    have:x<3:=by omega
    have:y<3:=by omega
    have:z<3:=by omega
    interval_cases j <;> interval_cases x <;> interval_cases y <;> interval_cases z <;> first | omega | simp only [e,map_add,o,add_zero]
abbrev V1 := NS Space
def HF (th Z m:ℝ) (z:Space):V1→ₗ[ℝ]V1→ₗ[ℝ]ℝ := (th/2)•∑ k,IP.compl₁₂ (PD (ek k)) (PD (ek k))+m•IP.compl₁₂ nd nd-Z•(WF (admS z)).compl₁₂ nd nd
lemma HF_v (th Z m z f g):HF th Z m z f g=th/2*∑ k,IP (PD (ek k) f) (PD (ek k) g)+m*IP (nd f) (nd g)-Z*WF (admS z) (nd f) (nd g) := by simp [HF]
lemma HF_s (th Z m z f g):HF th Z m z f g=HF th Z m z g f := by simp only [HF_v,IP,WF_s _ (nd f),WF_s _ (PD _ f)]
lemma count (th:ℝ) (p:0≤th) (z):∃ l:V1→ₗ[ℝ](Fin 14→ℝ),∀ f,l f=0→0≤HF th (10*th) (3.125*th) z f f := by
  have d (f:DS Space):Dec fun x=>f.1 (x+z):=by
    obtain ⟨C,e,c,he,a⟩:=(de f).ex
    --> C e : ℝ;  c : 0 ≤ C;  he : 0 < e;  a : ∀ (x : Space), |↑f x| ≤ C * Real.exp (-e * ‖x‖)
    refine ⟨(de f).1.comp (by fun_prop),C*Real.exp (e*‖z‖),e,he,fun x=>(a _).trans ?_⟩
    --> x : Space  ⊢ C * Real.exp (-e * ‖x + z‖) ≤ C * Real.exp (e * ‖z‖) * Real.exp (-e * ‖x‖)
    rw [mul_assoc,←Real.exp_add]; gcongr 2; /-> ⊢ -e * ‖x + z‖ ≤ e * ‖z‖ + -e * ‖x‖ -/ nlinarith [norm_le_add_norm_add x z]
  let T:DS Space→ₗ[ℝ]DS Space:=⟨⟨fun f=>⟨_,d f⟩,fun _ _=>rfl⟩,fun _ _=>rfl⟩
  refine ⟨.pi fun i=>IR.flip (b14 i)∘ₗT∘ₗnd,fun f h=>?_⟩
  --> f : ↥V1;  h : (LinearMap.pi fun i => IR.flip (b14 i) ∘ₗ T ∘ₗ nd) f = 0
  have:=hydro (T (nd f),fun k=>T (PD (ek k) f)) (fun k x _=>by simpa [T,add_right_comm x z] using ldpd (ni f).s (ek k) (x+z)) (congrFun h)
  --> this : 20 * (IR (T (nd f), fun k => T ((PD (ek k)) f)).1) (T (nd f), fun k => T ((PD (ek k)) f)).1 ≤ (QF (T (nd f), fun k => T ((PD (ek k)) f))) (T (nd f), fun k => T ((PD (ek k)) f))
  have a g:IP (T g) (T g)=IP g g:=integral_add_right_eq_self (fun x=>1*(g.1 x*g.1 x)) z
  have b g:IR (T g) (T g)=WF (admS z) g g:=by
    rw [WF_v,←integral_add_right_eq_self _ z]; /-> ⊢ (IR (T g)) (T g) = ∫ (x : Space), ‖x + z - z‖⁻¹ * (↑g (x + z) * ↑g (x + z)) ∂volume -/ simp [IR,WF_v,T]
  simp only [QF_v,a,b] at this; rw [HF_v]; /-> this : 20 * ((WF ⋯) (nd f)) (nd f) ≤ 25 / 4 * (IP (nd f)) (nd f) + ∑ x, (IP ((PD (ek x)) f)) ((PD (ek x)) f)  ⊢ 0 ≤ th / 2 * ∑ k, (IP ((PD (ek k)) f)) ((PD (ek k)) f) + 3.125 * th * (IP (nd f)) (nd f) - 10 * th * ((WF ⋯) (nd f)) (nd f) -/ nlinarith
end
section
open Numerics (p32 kV kP kR kQ kA kAA boys)
section
open Matrix Real
abbrev Cf (n:ℕ) := Fin n→Space
variable {n:ℕ}
def cl (x:Cf n) (k:Fin 3):Fin n→ℝ := fun i=>x i k
lemma p32e (x:ℝ) (h:0≤x):p32 x=√x^3 := by rw [pow_succ,sq_sqrt h]; rfl
lemma icl (f:Fin 3→(Fin n→ℝ)→ℝ):∫ x:Cf n,∏ k,f k (cl x k)=∏ k,∫ y,f k y := by
  let T:Cf n≃L[ℝ](Fin 3→Fin n→ℝ):=LinearEquiv.toContinuousLinearEquiv {toFun:=cl,invFun:=fun y i=>WithLp.toLp 2 fun k=>y k i,map_add':=fun _ _=>rfl,map_smul':=fun _ _=>rfl,left_inv:=fun _=>rfl,right_inv:=fun _=>rfl}
  have:(volume:Measure (Fin 3→Fin n→ℝ)).IsAddHaarMeasure:=@Measure.pi.isAddHaarMeasure _ _ _ _ _ _ _ _ (fun _=>inferInstance) _
  have:BorelSpace (Fin 3→Fin n→ℝ):=Pi.borelSpace
  have:(volume.map T).IsAddHaarMeasure:=T.isAddHaarMeasure_map volume
  obtain ⟨c,h⟩:∃ c:NNReal,volume.map T=c•volume:=⟨_,Measure.isAddLeftInvariant_eq_smul _ _⟩
  have e (f:Fin 3→(Fin n→ℝ)→ℝ):∫ x:Cf n,∏ k,f k (cl x k)=c•∏ k,∫ y,f k y:=by
    rw [←integral_fintype_prod_volume_eq_prod,←integral_smul_nnreal_measure,←h]
    --> ⊢ ∫ (x : Cf n), ∏ k, f k (cl x k) = ∫ (x : Fin 3 → Fin n → ℝ), ∏ i, f i (x i) ∂Measure.map (⇑T) volume
    exact (T.toHomeomorph.measurableEmbedding.integral_map fun y=>∏ k,f k (y k)).symm
  obtain ⟨g,g1⟩:∃ g:ℝ→ℝ,∫ x,g x=1:=⟨_,(integral_gaussian π).trans (by simp)⟩
  have:=e fun _ y=>∏ i,g (y i)
  --> this : ∫ (x : Cf n), ∏ k, ∏ i, g (cl x k i) = c • ∏ k, ∫ (y : Fin n → ℝ), ∏ i, g (y i)
  simp only [prod_comm (s:=(univ:Finset (Fin 3))) (t:=(univ:Finset (Fin n))),cl] at this
  --> this : ∫ (x : Cf n), ∏ y, ∏ x_1, g ((x y).ofLp x_1) = c • ∏ k, ∫ (y : Fin n → ℝ), ∏ i, g (y i)
  rw [integral_fintype_prod_volume_eq_prod fun _ (y:Space)=>∏ k,g (y k),←(PiLp.volume_preserving_toLp _).integral_comp (MeasurableEquiv.toLp 2 _).measurableEmbedding] at this
  --> this : ∏ i, ∫ (x : Fin 3 → ℝ), ∏ k, g ((WithLp.toLp 2 x).ofLp k) ∂volume = c • ∏ k, ∫ (y : Fin n → ℝ), ∏ i, g (y i)
  simp [integral_fintype_prod_volume_eq_prod fun _=>g,g1,NNReal.smul_def] at this
  --> this : 1 = ↑c
  rw [e,NNReal.smul_def,←this,one_smul]
lemma sdot {A:Matrix (Fin n) (Fin n) ℝ} (h:Aᵀ=A) (x y):x⬝ᵥA*ᵥy=y⬝ᵥA*ᵥx := by rw [dotProduct_mulVec,←mulVec_transpose,h,dotProduct_comm]
open MatrixOrder in
lemma gint {A:Matrix (Fin n) (Fin n) ℝ} (h:A.PosDef) (b):∫ x:Fin n→ℝ,rexp (-(x⬝ᵥA*ᵥx)+2*(b⬝ᵥx))=√(π^n/A.det)*rexp (b⬝ᵥA⁻¹*ᵥb) := by
  have s:Aᵀ=A:=h.1
  have i:A*ᵥA⁻¹*ᵥb=b:=by simp [mul_nonsing_inv _ h.det_pos.ne'.isUnit]
  obtain ⟨B,e⟩:∃ B:Matrix (Fin n) (Fin n) ℝ,A=Bᵀ*B:=CStarAlgebra.nonneg_iff_eq_star_mul_self.1 h.posSemidef.nonneg
  have d:A.det=B.det^2:=by simp [e,sq]
  have d0:B.det≠0:=by simpa [d] using h.det_pos.ne'
  have:=integral_map (μ:=volume) (toLin' B).continuous_of_finiteDimensional.aemeasurable (f:=fun y:Fin n→ℝ=>∏ i,rexp (-1*y i^2)) (Continuous.aestronglyMeasurable (by fun_prop))
  --> this : ∫ (y : Fin n → ℝ), ∏ i, rexp (-1 * y i ^ 2) ∂Measure.map (⇑(toLin' B)) volume = ∫ (x : Fin n → ℝ), ∏ i, rexp (-1 * (toLin' B) x i ^ 2)
  rw [Real.map_matrix_volume_pi_eq_smul_volume_pi d0,integral_smul_measure,integral_fintype_prod_volume_eq_prod fun _ y=>rexp (-1*y^2),integral_gaussian] at this
  --> this : (ENNReal.ofReal |B.det⁻¹|).toReal • ∏ i, √(π / 1) = ∫ (x : Fin n → ℝ), ∏ i, rexp (-1 * (toLin' B) x i ^ 2)
  have q:√(π^n/A.det)=∫ x,∏ i,rexp (-1*toLin' B x i^2):=by
    rw [←this,d,sqrt_eq_iff_mul_self_eq (by positivity) (by positivity),ENNReal.toReal_ofReal (abs_nonneg _),←sq]
    --> ⊢ π ^ n / B.det ^ 2 = (|B.det⁻¹| • ∏ i, √(π / 1)) ^ 2
    simp [mul_pow,pow_right_comm _ n 2,sq_sqrt pi_pos.le]; /-> ⊢ π ^ n / B.det ^ 2 = (B.det ^ 2)⁻¹ * π ^ n -/ ring
  rw [q,←integral_mul_const,←integral_add_right_eq_self _ (A⁻¹*ᵥb)]; ic
  --> x : Fin n → ℝ
  --> ⊢ rexp (-((x + A⁻¹ *ᵥ b) ⬝ᵥ A *ᵥ (x + A⁻¹ *ᵥ b)) + 2 * b ⬝ᵥ (x + A⁻¹ *ᵥ b)) = (∏ i, rexp (-1 * (toLin' B) x i ^ 2)) * rexp (b ⬝ᵥ A⁻¹ *ᵥ b)
  have:∑ i,-1*toLin' B x i^2= -(x⬝ᵥA*ᵥx):=by rw [e,←mulVec_mulVec,dotProduct_mulVec,vecMul_transpose]; /-> ⊢ ∑ i, -1 * (toLin' B) x i ^ 2 = -(B *ᵥ x ⬝ᵥ B *ᵥ x) -/ simp [dotProduct,sq]
  rw [←exp_sum,←exp_add,this]; simp only [mulVec_add,dotProduct_add,add_dotProduct,sdot s (A⁻¹*ᵥb) x,i,dotProduct_comm _ b]; congr 1; /-> ⊢ -(x ⬝ᵥ A *ᵥ x + b ⬝ᵥ x + (b ⬝ᵥ x + b ⬝ᵥ A⁻¹ *ᵥ b)) + 2 * (b ⬝ᵥ x + b ⬝ᵥ A⁻¹ *ᵥ b) = -(x ⬝ᵥ A *ᵥ x) + b ⬝ᵥ A⁻¹ *ᵥ b -/ ring
@[ext] structure Ga (n:ℕ) where
  A:Matrix (Fin n) (Fin n) ℝ
  b:Fin 3→Fin n→ℝ
  c:ℝ
def xi (l:Fin n→ℝ) (z:ℝ) (k:Fin 3) (x:Cf n):ℝ := l⬝ᵥcl x k-z
def qq (l:Fin n→ℝ) (z:Fin 3→ℝ) (x:Cf n):ℝ := ∑ k,xi l (z k) k x^2
@[fun_prop] lemma polxi (l:Fin n→ℝ) (z k):Pol (xi l z k) := (Pol.sum _ fun i=>(Pol.const (l i)).mul (.lin (EuclideanSpace.proj k∘L ContinuousLinearMap.proj (R:=ℝ) (φ:=fun _:Fin n=>Space) i))).sub (.const z)
@[fun_prop] lemma polqq (l:Fin n→ℝ) (z):Pol (qq l z) := .sum _ fun _=>(polxi ..).pow 2
lemma cla (x v:Cf n) (t:ℝ) (k):cl (x+t•v) k=cl x k+t•cl v k := rfl
lemma dxi (l:Fin n→ℝ) (z k v):LD (xi l z k) (fun _=>l⬝ᵥcl v k) v := fun x=>by
  --> ⊢ HasDerivAt (fun t => xi l z k (x + t • v)) ((fun x => l ⬝ᵥ cl v k) x) 0
  simpa [xi,cla] using (((hasDerivAt_id (0:ℝ)).mul_const (l⬝ᵥcl v k)).const_add (l⬝ᵥcl x k)).sub_const z
namespace Ga
variable (g h:Ga n)
def ev (x:Cf n):ℝ := rexp (∑ k,(-(cl x k⬝ᵥg.A*ᵥcl x k)+2*(g.b k⬝ᵥcl x k))+g.c)
def ok:Prop := g.Aᵀ=g.A ∧ ∃ e>0,∀ x,e*∑ i,x i^2≤x⬝ᵥg.A*ᵥx
def add:Ga n := ⟨g.A+h.A,g.b+h.b,g.c+h.c⟩
def cv (l m:Fin n→ℝ):ℝ := l⬝ᵥg.A⁻¹*ᵥm
def S:ℝ := p32 (π^n/g.A.det)*rexp (∑ k,g.cv (g.b k) (g.b k)+g.c)
def mu (l:Fin n→ℝ) (z:ℝ) (k:Fin 3):ℝ := g.cv l (g.b k)-z
def dt (l:Fin n→ℝ) (z:Fin 3→ℝ) (m:Fin n→ℝ) (w:Fin 3→ℝ):ℝ := ∑ k,g.mu l (z k) k*g.mu m (w k) k
lemma ev_add (x):(g.add h).ev x=g.ev x*h.ev x := by
  simp only [ev,add,←exp_add,add_mulVec,dotProduct_add,Pi.add_apply,add_dotProduct,Fin.sum_univ_three]; congr 1; ring
variable {g h}
lemma ok.add (a:g.ok) (b:h.ok):(g.add h).ok := by
  obtain ⟨s,e,p,u⟩:=a; obtain ⟨t,f,q,v⟩:=b
  --> s : g.Aᵀ = g.A;  e : ℝ;  p : e > 0;  u : ∀ (x : Fin n → ℝ), e * ∑ i, x i ^ 2 ≤ x ⬝ᵥ g.A *ᵥ x
  --> t : h.Aᵀ = h.A;  f : ℝ;  q : f > 0;  v : ∀ (x : Fin n → ℝ), f * ∑ i, x i ^ 2 ≤ x ⬝ᵥ h.A *ᵥ x
  exact ⟨by simp [Ga.add,s,t],e+f,by positivity,fun x=>by simp only [Ga.add,add_mulVec,dotProduct_add]; /-> x : Fin n → ℝ  ⊢ (e + f) * ∑ i, x i ^ 2 ≤ x ⬝ᵥ g.A *ᵥ x + x ⬝ᵥ h.A *ᵥ x -/ linarith [u x,v x]⟩
lemma ok.pos (a:g.ok):g.A.PosDef := by
  obtain ⟨s,e,p,u⟩:=a
  --> s : g.Aᵀ = g.A;  e : ℝ;  p : e > 0;  u : ∀ (x : Fin n → ℝ), e * ∑ i, x i ^ 2 ≤ x ⬝ᵥ g.A *ᵥ x
  refine .of_dotProduct_mulVec_pos s fun x h=>lt_of_lt_of_le (mul_pos p ?_) (u x)
  --> x : Fin n → ℝ;  h : x ≠ 0  ⊢ 0 < ∑ i, x i ^ 2
  obtain ⟨i,h:x i≠0⟩:=Function.ne_iff.1 h
  --> i : Fin n;  h : x i ≠ 0
  exact sum_pos' (fun _ _=>sq_nonneg _) ⟨i,by simp,by positivity⟩
lemma ok.ti (a:g.ok):g.A⁻¹ᵀ=g.A⁻¹ := a.pos.inv.1
lemma ok.cs (a:g.ok) (l m):g.cv l m=g.cv m l := sdot a.ti _ _
lemma ok.inv (a:g.ok) (l):g.A*ᵥg.A⁻¹*ᵥl=l := by simp [mul_nonsing_inv _ a.pos.det_pos.ne'.isUnit]
lemma sm (g:Ga n):ContDiff ℝ (⊤:ℕ∞) g.ev := by unfold ev; simp only [mulVec,dotProduct,cl]; /-> ⊢ ContDiff ℝ ↑⊤ fun x => rexp (∑ k, (-∑ i, (x i).ofLp k * ∑ i_1, g.A i i_1 * (x i_1).ofLp k + 2 * ∑ i, g.b k i * (x i).ofLp k) + g.c) -/ fun_prop
lemma ok.dec (a:g.ok):Dec g.ev := by
  obtain ⟨s,e,p,u⟩:=a
  --> s : g.Aᵀ = g.A;  e : ℝ;  p : e > 0;  u : ∀ (x : Fin n → ℝ), e * ∑ i, x i ^ 2 ≤ x ⬝ᵥ g.A *ᵥ x
  let B:=∑ k,∑ i,2/e*g.b k i^2
  refine ⟨g.sm.continuous.measurable,rexp (B+g.c+e/2),e,p,fun x=>?_⟩
  --> x : Cf n  ⊢ |g.ev x| ≤ rexp (B + g.c + e / 2) * rexp (-e * ‖x‖)
  rw [ev,abs_exp,←exp_add,exp_le_exp]
  --> ⊢ ∑ k, (-(cl x k ⬝ᵥ g.A *ᵥ cl x k) + 2 * g.b k ⬝ᵥ cl x k) + g.c ≤ B + g.c + e / 2 + -e * ‖x‖
  have a:‖x‖^2≤∑ k,∑ i,cl x k i^2:=by
    rw [←le_sqrt (by simp) (by positivity),pi_norm_le_iff_of_nonneg (by simp),sum_comm]; intro i
    --> i : Fin n  ⊢ ‖x i‖ ≤ √(∑ y, ∑ x_1, cl x x_1 y ^ 2)
    apply le_sqrt_of_sq_le; simp only [cl,←nsq]; /-> ⊢ ‖x i‖ ^ 2 ≤ ∑ y, ‖x y‖ ^ 2 -/ exact single_le_sum (f:=fun i=>‖x i‖^2) (by simp) (mem_univ i)
  have b k:2*(g.b k⬝ᵥcl x k)≤∑ i,2/e*g.b k i^2+e/2*∑ i,cl x k i^2:=by
    simp only [dotProduct,mul_sum,←sum_add_distrib]; gcongr with i; field_simp; /-> i : Fin n;  a✝ : i ∈ univ  ⊢ 2 ^ 2 * g.b k i * cl x k i * e ≤ 2 ^ 2 * g.b k i ^ 2 + cl x k i ^ 2 * e ^ 2 -/ nlinarith [sq_nonneg (2*g.b k i-e*cl x k i)]
  simp only [B,Fin.sum_univ_three] at a ⊢
  --> a : ‖x‖ ^ 2 ≤ ∑ i, cl x 0 i ^ 2 + ∑ i, cl x 1 i ^ 2 + ∑ i, cl x 2 i ^ 2
  --> ⊢ -(cl x 0 ⬝ᵥ g.A *ᵥ cl x 0) + 2 * g.b 0 ⬝ᵥ cl x 0 + (-(cl x 1 ⬝ᵥ g.A *ᵥ cl x 1) + 2 * g.b 1 ⬝ᵥ cl x 1) + (-(cl x 2 ⬝ᵥ g.A *ᵥ cl x 2) + 2 * g.b 2 ⬝ᵥ cl x 2) + g.c ≤ ∑ i, 2 / e * g.b 0 i ^ 2 + ∑ i, 2 / e * g.b 1 i ^ 2 + ∑ i, 2 / e * g.b 2 i ^ 2 + g.c + e / 2 + -e * ‖x‖
  linarith [b 0,b 1,b 2,u (cl x 0),u (cl x 1),u (cl x 2),mul_le_mul_of_nonneg_left a p.le,mul_nonneg p.le (sq_nonneg (‖x‖-1))]
lemma ok.ld (a:g.ok) (v):LD g.ev (fun x=>(-2*∑ k,xi (g.A*ᵥcl v k) (g.b k⬝ᵥcl v k) k x)*g.ev x) v := fun x=>by
  --> ⊢ HasDerivAt (fun t => g.ev (x + t • v)) ((fun x => (-2 * ∑ k, xi (g.A *ᵥ cl v k) (g.b k ⬝ᵥ cl v k) k x) * g.ev x) x) 0
  have i:=hasDerivAt_id' (0:ℝ)
  --> i : HasDerivAt (fun x => x) 1 0
  have:=(((i.mul_const (-2*∑ k,xi (g.A*ᵥcl v k) (g.b k⬝ᵥcl v k) k x)).fun_sub ((i.fun_mul i).mul_const (∑ k,cl v k⬝ᵥg.A*ᵥcl v k))).exp).mul_const (g.ev x)
  --> this : HasDerivAt (fun y => rexp (y * (-2 * ∑ k, xi (g.A *ᵥ cl v k) (g.b k ⬝ᵥ cl v k) k x) - y * y * ∑ k, cl v k ⬝ᵥ g.A *ᵥ cl v k) * g.ev x) (rexp (0 * (-2 * ∑ k, xi (g.A *ᵥ cl v k) (g.b k ⬝ᵥ cl v k) k x) - 0 * 0 * ∑ k, cl v k ⬝ᵥ g.A *ᵥ cl v k) * (1 * (-2 * ∑ k, xi (g.A *ᵥ cl v k) (g.b k ⬝ᵥ cl v k) k x) - (1 * 0 + 0 * 1) * ∑ k, cl v k ⬝ᵥ g.A *ᵥ cl v k) * g.ev x) 0
  convert! this using 1
  --> ⊢ (fun t => g.ev (x + t • v)) = fun y => rexp (y * … - y * y * ∑ k, cl v k ⬝ᵥ g.A *ᵥ cl v k) * g.ev x
  · ext t; simp only [ev,←exp_add]; simp only [cla,xi,mulVec_add,mulVec_smul,dotProduct_add,add_dotProduct,dotProduct_smul,smul_dotProduct,smul_eq_mul,sdot a.1 (cl v _) (cl x _),dotProduct_comm (g.A*ᵥ_),Fin.sum_univ_three]; congr 1; /-> t : ℝ  ⊢ (long) -/ ring
  --> ⊢ … x = rexp (0 * (-2 * ∑ k, xi (g.A *ᵥ cl v k) (g.b k ⬝ᵥ cl v k) k x) - 0 * 0 * ∑ k, cl v k ⬝ᵥ g.A *ᵥ cl v k) * (1 * (-2 * ∑ k, xi (g.A *ᵥ cl v k) (g.b k ⬝ᵥ cl v k) k x) - (1 * 0 + 0 * 1) * ∑ k, cl v k ⬝ᵥ g.A *ᵥ cl v k) * g.ev x
  · simp
lemma ok.nice (a:g.ok):Nice g.ev := ⟨g.sm,a.dec,fun v=>by rw [(a.ld v).pd g.sm]; /-> ⊢ Dec fun x => (-2 * ∑ k, xi (g.A *ᵥ cl v k) (g.b k ⬝ᵥ cl v k) k x) * g.ev x -/ exact Pol.dec (by fun_prop) a.dec⟩
lemma ok.e0 (a:g.ok):HI g.ev g.S := ⟨a.dec.int,by
  --> ⊢ ∫ (x : Cf n), g.ev x = g.S
  simp only [ev,S]; simp only [exp_add _ g.c,exp_sum,integral_mul_const]
  --> ⊢ (∫ (a : Cf n), ∏ x, rexp (-(cl a x ⬝ᵥ g.A *ᵥ cl a x) + 2 * g.b x ⬝ᵥ cl a x)) * rexp g.c = p32 (π ^ n / g.A.det) * ((∏ x, rexp (g.cv (g.b x) (g.b x))) * rexp g.c)
  rw [icl fun k y=>rexp (-(y⬝ᵥg.A*ᵥy)+2*(g.b k⬝ᵥy)),p32e _ (by have:=a.pos.det_pos; /-> this : 0 < g.A.det  ⊢ 0 ≤ π ^ n / g.A.det -/ positivity)]
  --> ⊢ (∏ k, ∫ (y : Fin n → ℝ), rexp (-(y ⬝ᵥ g.A *ᵥ y) + 2 * g.b k ⬝ᵥ y)) * rexp g.c = √(π ^ n / g.A.det) ^ 3 * …
  simp [gint a.pos,prod_mul_distrib,cv,mul_assoc]⟩
def dir (g:Ga n) (l:Fin n→ℝ) (k:Fin 3):Cf n := fun i=>(g.A⁻¹*ᵥl) i•ek k
lemma cldir (l k j):cl (g.dir l k) j=if j=k then g.A⁻¹*ᵥl else 0 := by ext i; /-> i : Fin n  ⊢ cl (g.dir l k) j i = (if j = k then g.A⁻¹ *ᵥ l else 0) i -/ split_ifs <;> simp [cl,dir, *]
lemma dd (g:Ga n) (l k m z j):LD (xi m z j) (fun _=>if j=k then g.cv m l else 0) (g.dir l k) := by
  convert dxi m z j (g.dir l k) using 2; rw [cldir]; /-> x✝ : Cf n  ⊢ (if j = k then g.cv m l else 0) = m ⬝ᵥ if j = k then g.A⁻¹ *ᵥ l else 0 -/ split_ifs <;> simp [cv]
lemma ok.stein (a:g.ok) (l z k) {F G:Cf n→ℝ} {u v} (d:LD F G (g.dir l k)) (p:Pol F) (q:Pol G) (U:HI (fun x=>F x*g.ev x) u) (V:HI (fun x=>G x*g.ev x) v):
  HI (fun x=>xi l z k x*F x*g.ev x) (g.mu l z k*u+v/2) := by
  have D:Dec fun x=>G x*g.ev x+F x*((-2*∑ j,xi (g.A*ᵥcl (g.dir l k) j) (g.b j⬝ᵥcl (g.dir l k) j) j x)*g.ev x):=(q.dec a.dec).add (p.dec (Pol.dec (by fun_prop) a.dec))
  have Z:HI _ 0:=⟨D.int,(d.mul (a.ld _)).int (p.dec a.dec) D⟩
  --> Z : HI (fun x => G x * g.ev x + F x * ((-2 * ∑ j, xi (g.A *ᵥ cl (g.dir l k) j) (g.b j ⬝ᵥ cl (g.dir l k) j) j x) * g.ev x)) 0
  refine ((U.cm (g.mu l z k)).add ((V.sub Z).cm (1/2))).eq (fun x=>?_) (by ring)
  --> x : Cf n
  --> ⊢ xi l z k x * F x * g.ev x = g.mu l z k * (F x * g.ev x) + 1 / 2 * (G x * g.ev x - (G x * g.ev x + F x * ((-2 * ∑ j, xi (g.A *ᵥ cl (g.dir l k) j) (g.b j ⬝ᵥ cl (g.dir l k) j) j x) * g.ev x)))
  rw [Fintype.sum_eq_single k fun j h=>by simp [cldir,h,xi]]
  --> ⊢ xi l z k x * F x * g.ev x = g.mu l z k * (F x * g.ev x) + 1 / 2 * (G x * g.ev x - (G x * g.ev x + F x * (-2 * xi (g.A *ᵥ cl (g.dir l k) k) (g.b k ⬝ᵥ cl (g.dir l k) k) k x * g.ev x)))
  simp only [cldir,if_true,a.inv,xi,mu,a.cs l]; unfold cv; /-> ⊢ (l ⬝ᵥ cl x k - z) * F x * g.ev x = (g.b k ⬝ᵥ g.A⁻¹ *ᵥ l - z) * (F x * g.ev x) + 1 / 2 * (G x * g.ev x - (G x * g.ev x + F x * (-2 * (l ⬝ᵥ cl x k - g.b k ⬝ᵥ g.A⁻¹ *ᵥ l) * g.ev x))) -/ ring
lemma ok.e1 (a:g.ok) (l z k):HI (fun x=>xi l z k x*g.ev x) (g.mu l z k*g.S) := by
  simpa using a.stein l z k (F:=fun _=>1) (G:=fun _=>0) (fun x=>hasDerivAt_const _ _) (.const _) (.const _) (a.e0.cm 1) (a.e0.cm 0)
lemma ok.e2 (a:g.ok) (l z k m w j):HI (fun x=>xi l z k x*xi m w j x*g.ev x) (g.S*(g.mu l z k*g.mu m w j+(if j=k then g.cv m l else 0)/2)) :=
  (a.stein l z k (g.dd l k m w j) (polxi ..) (.const _) (a.e1 ..) (a.e0.cm _)).eq (fun _=>rfl) (by ring)
lemma ok.q1 (a:g.ok) (l z):HI (fun x=>qq l z x*g.ev x) (g.S*(3/2*g.cv l l+g.dt l z l z)) :=
  (HI.su fun k=>a.e2 l (z k) k l (z k) k).eq (fun x=>by simp [qq,sum_mul,sq]) (by simp [dt,Fin.sum_univ_three]; /-> ⊢ g.S * (3 / 2 * g.cv l l + (g.mu l (z 0) 0 * g.mu l (z 0) 0 + g.mu l (z 1) 1 * g.mu l (z 1) 1 + g.mu l (z 2) 2 * g.mu l (z 2) 2)) = g.S * (g.mu l (z 0) 0 * g.mu l (z 0) 0 + g.cv l l / 2) + g.S * (g.mu l (z 1) 1 * g.mu l (z 1) 1 + g.cv l l / 2) + g.S * (g.mu l (z 2) 2 * g.mu l (z 2) 2 + g.cv l l / 2) -/ ring)
lemma ok.q2 (a:g.ok) (l z m w):HI (fun x=>qq l z x*qq m w x*g.ev x) (g.S*((3/2*g.cv l l+g.dt l z l z)*(3/2*g.cv m m+g.dt m w m w)+3/2*g.cv l m^2+2*g.cv l m*g.dt l z m w)) := by
  have d k:LD (qq m w) (fun x=>2*g.cv m l*xi m (w k) k x) (g.dir l k):=fun x=>(HasDerivAt.fun_sum fun j _=>(g.dd l k m (w j) j x).fun_pow 2).congr_deriv (by simp; /-> k : Fin 3;  x : Cf n  ⊢ 2 * xi m (w k) k x * g.cv m l = 2 * g.cv m l * xi m (w k) k x -/ ring)
  have e k:=a.stein l (z k) k (d k) (polqq ..) (by fun_prop) (a.q1 m w) (((a.e1 m (w k) k).cm (2*g.cv m l)).eq (fun x=>by ring) rfl)
  --> e : ∀ (k : Fin 3), HI (fun x => xi l (z k) k x * qq m w x * g.ev x) (g.mu l (z k) k * (g.S * (3 / 2 * g.cv m m + g.dt m w m w)) + 2 * g.cv m l * (g.mu m (w k) k * g.S) / 2)
  have f k:=a.stein l (z k) k ((g.dd l k l (z k) k).mul (d k)) (by fun_prop) (by fun_prop) (e k) ((((a.q1 m w).cm (g.cv l l)).add ((a.e2 l (z k) k m (w k) k).cm (2*g.cv m l))).eq (fun x=>by simp; ring) rfl)
  --> f : ∀ (k : Fin 3), HI (fun x => xi l (z k) k x * (xi l (z k) k x * qq m w x) * g.ev x) (g.mu l (z k) k * (g.mu l (z k) k * (g.S * (3 / 2 * g.cv m m + g.dt m w m w)) + 2 * g.cv m l * (g.mu m (w k) k * g.S) / 2) + (g.cv l l * (g.S * (3 / 2 * g.cv m m + g.dt m w m w)) + 2 * g.cv m l * (g.S * (g.mu l (z k) k * g.mu m (w k) k + (if k = k then g.cv m l else 0) / 2))) / 2)
  exact (HI.su f).eq (fun x=>by simp only [qq,Fin.sum_univ_three]; ring) (by simp [dt,Fin.sum_univ_three,a.cs m l]; ring)
lemma ok.tilt (a:g.ok) (l z) (s:0<g.cv l l) (r:ℝ) (r0:0<r) (r1:r≤1):∃ h:Ga n,h.ok ∧ (∀ x,h.ev x=rexp (-((1/r^2-1)/g.cv l l)*qq l z x)*g.ev x) ∧
  h.S=g.S*r^3*rexp (-(g.dt l z l z/g.cv l l)*(1-r^2)) ∧ (∀ m,h.cv m m=g.cv m m-(1-r^2)*g.cv m l^2/g.cv l l) ∧ ∀ m w k,h.mu m w k=g.mu m w k-(1-r^2)*g.cv m l/g.cv l l*g.mu l (z k) k := by
  set t:=(1/r^2-1)/g.cv l l with ht
  --> ⊢ ∃ h, h.ok ∧ (∀ (x : Cf n), h.ev x = rexp (-t * qq l z x) * g.ev x) ∧ …
  have t0:0≤t:=div_nonneg (by field_simp; nlinarith) s.le
  let h:Ga n:=⟨g.A+vecMulVec (t•l) l,fun k=>g.b k+(t*z k)•l,g.c-t*∑ k,z k^2⟩
  have hA x:h.A*ᵥx=g.A*ᵥx+(t*(l⬝ᵥx))•l:=by ext i; simp [h,mulVec,dotProduct,vecMulVec,add_mul,sum_add_distrib]; sx; /-> i : Fin n  ⊢ ∑ x_1, t * l i * l x_1 * x x_1 = ∑ i_1, t * (l i_1 * x i_1) * l i -/ sp 0
  have o:h.ok:=by
    obtain ⟨s,e,p,u⟩:=a
    --> s : g.Aᵀ = g.A;  e : ℝ;  p : e > 0;  u : ∀ (x : Fin n → ℝ), e * ∑ i, x i ^ 2 ≤ x ⬝ᵥ g.A *ᵥ x
    refine ⟨by simp [h,s],e,p,fun x=>?_⟩
    --> x : Fin n → ℝ  ⊢ e * ∑ i, x i ^ 2 ≤ x ⬝ᵥ h.A *ᵥ x
    simp only [hA,dotProduct_add,dotProduct_smul,smul_eq_mul,dotProduct_comm x l]; /-> ⊢ e * ∑ i, x i ^ 2 ≤ x ⬝ᵥ g.A *ᵥ x + t * l ⬝ᵥ x * l ⬝ᵥ x -/ nlinarith [u x,mul_nonneg t0 (sq_nonneg (l⬝ᵥx))]
  have c m v:h.cv m v=g.cv m v-(1-r^2)*g.cv m l*g.cv l v/g.cv l l:=by
    have e m:g.cv m v=h.cv m v+t*h.cv l v*g.cv m l:=by
      conv_lhs => rw [←o.inv v,hA]
      --> ⊢ g.cv m (g.A *ᵥ h.A⁻¹ *ᵥ v + (t * l ⬝ᵥ h.A⁻¹ *ᵥ v) • l) = h.cv m v + t * h.cv l v * g.cv m l
      simp [cv,mulVec_add,mulVec_smul,nonsing_inv_mul_cancel_left _ _ a.pos.det_pos.ne'.isUnit]
    rw [e m,e l,ht]; field_simp; /-> ⊢ h.cv m v * r ^ 2 * g.cv l l = h.cv m v * r ^ 2 * g.cv l l + (1 - r ^ 2) * h.cv l v * g.cv m l - (1 - r ^ 2) * h.cv l v * g.cv m l * (r ^ 2 + (1 - r ^ 2)) -/ ring
  have b m k:g.cv m (h.b k)=g.cv m (g.b k)+t*z k*g.cv m l:=by simp [cv,h,mulVec_add,mulVec_smul]
  have d:h.A.det=g.A.det/r^2:=by
    have:h.A.det=g.A.det*(1+t*g.cv l l):=by
      simp only [h]; rw [vecMulVec_eq Unit,det_add_replicateCol_mul_replicateRow a.pos.det_pos.ne'.isUnit,Matrix.mul_assoc,←replicateCol_mulVec,det_unique (1+_)]
      --> ⊢ g.A.det * (1 + replicateRow Unit l * replicateCol Unit (g.A⁻¹ *ᵥ t • l)) default default = g.A.det * (1 + t * g.cv l l)
      simp [cv,mulVec_smul]
    rw [this,ht]; field_simp; /-> ⊢ g.A.det * (r ^ 2 + (1 - r ^ 2)) = g.A.det -/ ring
  refine ⟨h,o,fun x=>?_,?_,fun m=>by rw [c,a.cs l m]; ring,fun m w k=>by simp only [mu,c,b,ht]; field_simp; /-> m : Fin n → ℝ;  w : ℝ;  k : Fin 3  ⊢ g.cv m (g.b k) * r ^ 2 * g.cv l l + (1 - r ^ 2) * z k * g.cv m l - (1 - r ^ 2) * g.cv m l * (r ^ 2 * g.cv l (g.b k) + (1 - r ^ 2) * z k) - r ^ 2 * g.cv l l * w = r ^ 2 * (g.cv l l * (g.cv m (g.b k) - w) - (1 - r ^ 2) * g.cv m l * (g.cv l (g.b k) - z k)) -/ ring⟩
  --> x : Cf n  ⊢ h.ev x = rexp (-t * qq l z x) * g.ev x
  · simp only [ev,hA,←exp_add]; simp [h,qq,xi,Fin.sum_univ_three,dotProduct_comm _ l]; ring
  --> ⊢ h.S = g.S * r ^ 3 * rexp (-(g.dt l z l z / g.cv l l) * (1 - r ^ 2))
  · have:p32 (π^n/h.A.det)=p32 (π^n/g.A.det)*r^3:=by
      rw [d,show π^n/(g.A.det/r^2)=π^n/g.A.det*r^2 by field_simp,p32,p32,sqrt_mul' _ (sq_nonneg _),sqrt_sq r0.le]; /-> ⊢ π ^ n / g.A.det * r ^ 2 * (√(π ^ n / g.A.det) * r) = π ^ n / g.A.det * √(π ^ n / g.A.det) * r ^ 3 -/ ring
    rw [S,S,this,mul_right_comm _ (rexp _),mul_assoc _ (rexp _),←exp_add]; congr 2
    --> ⊢ ∑ k, h.cv (h.b k) (h.b k) + h.c = ∑ k, g.cv (g.b k) (g.b k) + g.c + -(g.dt l z l z / g.cv l l) * (1 - r ^ 2)
    simp only [c,b,a.cs (h.b _) l,a.cs (h.b _) (g.b _),a.cs (g.b _) l,dt,mu]
    --> ⊢ ∑ x, (g.cv (g.b x) (g.b x) + t * z x * g.cv l (g.b x) + t * z x * (g.cv l (g.b x) + t * z x * g.cv l l) - (1 - r ^ 2) * (g.cv l (g.b x) + t * z x * g.cv l l) * (g.cv l (g.b x) + t * z x * g.cv l l) / g.cv l l) + h.c = ∑ k, g.cv (g.b k) (g.b k) + g.c + -((∑ k, (g.cv l (g.b k) - z k) * (g.cv l (g.b k) - z k)) / g.cv l l) * (1 - r ^ 2)
    simp only [h,Fin.sum_univ_three,ht]; field_simp; ring
end Ga
lemma bze (x):Numerics.bz x=boys 0 x := by
  simp only [Numerics.bz]; split_ifs with h; /-> h : x < 10123e-8  ⊢ boys 0 x = boys 0 x -/ rfl
  --> h : ¬x < 10123e-8  ⊢ Numerics.spi * Numerics.erf √x / √x = boys 0 x
  have p:0<x:=by linarith
  have:=intervalIntegral.integral_comp_mul_left (a:=0) (b:=1) (fun t=>rexp (-t^2)) (sqrt_pos.2 p).ne'
  --> this : ∫ (x_1 : ℝ) in 0..1, rexp (-(√x * x_1) ^ 2) = (√x)⁻¹ • ∫ (x : ℝ) in √x * 0..√x * 1, rexp (-x ^ 2)
  simp only [mul_pow,sq_sqrt p.le] at this
  --> this : ∫ (x_1 : ℝ) in 0..1, rexp (-(x * x_1 ^ 2)) = (√x)⁻¹ • ∫ (x : ℝ) in √x * 0..√x * 1, rexp (-x ^ 2)
  simp [boys,this,Numerics.spi,Numerics.erf]; field_simp
lemma brec (j:ℕ) (x):(2*j+1)*boys j x-2*x*boys (j+1) x=rexp (-x) := …  -- left out, as it's proved elsewhere
lemma kRe (s z:ℝ) (h:0<s):kR s z=kP s z (1.5*s+z) (-1.5*s-2*z) z := by
  obtain ⟨x,rfl⟩:∃ x,z=x*s:=⟨z/s,by field_simp⟩
  --> ⊢ kR s (x * s) = kP s (x * s) (1.5 * s + x * s) (-1.5 * s - 2 * (x * s)) (x * s)
  rw [kR,kP,bze,mul_div_cancel_right₀ _ h.ne']; congr 1
  --> ⊢ (s / 2 + x * s) * boys 0 x + s / 2 * rexp (-x) = (1.5 * s + x * s) * boys 0 x + (-1.5 * s - 2 * (x * s)) * boys 1 x + x * s * boys 2 x
  have a:=brec 0 x; have b:=brec 1 x; norm_num at a b; /-> a : boys 0 x - 2 * x * boys 1 x = rexp (-x);  b : 3 * boys 1 x - 2 * x * boys 2 x = rexp (-x) -/ linear_combination s/2*b-s*a
lemma mixF (k:ℝ→Cf n→ℝ) (v w:Cf n→ℝ) (m:Measurable (Function.uncurry k)) (p:∀ s x,0≤k s x) (a:Adm volume v) (d:Dec w) (h:∀ᵐ x,0<v x ∧ ∫ s in Set.Ioi 0,k s x=v x):
  ∫ x,v x*w x=∫ s in Set.Ioi 0,∫ x,k s x*w x := by
  rw [integral_integral_swap]
  --> ⊢ ∫ (x : Cf n), v x * w x = ∫ (y : Cf n), ∫ (x : ℝ) in Set.Ioi 0, k x y * w y
  · exact integral_congr_ae (h.mono fun x h=>by simp only [integral_mul_const,h.2])
  --> ⊢ Integrable (Function.uncurry fun s x => k s x * w x) ((volume.restrict (Set.Ioi 0)).prod volume)
  refine (integrable_prod_iff' (m.mul (d.1.comp measurable_snd)).aestronglyMeasurable).2 ⟨h.mono fun x h=>(Integrable.of_integral_ne_zero (h.2 ▸ h.1.ne')).mul_const (w x),(a _ d.abs).congr (h.mono fun x h=>?_)⟩
  --> x : Cf n;  h : 0 < v x ∧ ∫ (s : ℝ) in Set.Ioi 0, k s x = v x
  --> ⊢ (fun x => v x * |w x|) x = (fun y => ∫ (x : ℝ) in Set.Ioi 0, ‖(Function.uncurry k * w ∘ Prod.snd) (x, y)‖ ∂volume) x
  simp [abs_of_nonneg (p _ _),integral_mul_const,h.2]
def LM (l:Fin n→ℝ):Cf n→L[ℝ]Space := ∑ i,l i•ContinuousLinearMap.proj i
def rho (l:Fin n→ℝ) (z:Fin 3→ℝ) (x:Cf n):ℝ := ‖LM l x-WithLp.toLp 2 z‖
lemma rho2 (l:Fin n→ℝ) (z x):rho l z x^2=qq l z x := by simp [rho,nsq,qq,xi,LM,dotProduct,cl]
lemma LMs {l:Fin n→ℝ} (h:l≠0):Function.Surjective (LM l) := fun y=>by
  --> ⊢ ∃ a, (LM l) a = y
  obtain ⟨i,h:l i≠0⟩:=Function.ne_iff.1 h
  --> i : Fin n;  h : l i ≠ 0
  exact ⟨Pi.single i ((l i)⁻¹•y),by simp [LM,Pi.single_apply,h]⟩
lemma admr {l:Fin n→ℝ} (h:l≠0) (z):Adm volume fun x=>(rho l z x)⁻¹ := adm1 _ (LMs h) _
lemma boysI (j x):boys j x=∫ t in Set.Ioo (0:ℝ) 1,t^(2*j)*rexp (-x*t^2) := by rw [boys,intervalIntegral.integral_of_le zero_le_one,integral_Ioc_eq_integral_Ioo]
lemma mix1 {l:Fin n→ℝ} (l0:l≠0) (z) {w:Cf n→ℝ} (d:Dec w) (S s D a b c:ℝ) (s0:0<s)
  (h:∀ r:ℝ,0<r → r≤1 → ∫ x,rexp (-((1/r^2-1)/s)*qq l z x)*w x=S*r^3*rexp (-(D/s)*(1-r^2))*(a+b*(1-r^2)+c*(1-r^2)^2)):
  HI (fun x=>(rho l z x)⁻¹*w x) (S*kP s D a b c) := by
  refine ⟨admr l0 z _ d,?_⟩
  --> ⊢ ∫ (x : Cf n), (fun x => (rho l z x)⁻¹ * w x) x = S * kP s D a b c
  have m:=(polqq l z).1
  --> m : Measurable (qq l z)
  rw [mixF (fun t x=>2/√(π*s)*rexp (-(t^2/s)*qq l z x)) _ _ (by fun_prop) (fun _ _=>by positivity) (admr l0 z) d ((aene _ (LMs l0) (.toLp 2 z)).mono fun x (p:0<rho l z x)=>⟨by positivity,by
    --> x : Cf n;  p : 0 < rho l z x
    --> ⊢ ∫ (s_1 : ℝ) in Set.Ioi 0, 2 / √(π * s) * rexp (-(s_1 ^ 2 / s) * qq l z x) = (rho l z x)⁻¹
    simp only [show ∀ t,-(t^2/s)*qq l z x= -(rho l z x^2/s)*t^2 from fun t=>by rw [rho2]; /-> t : ℝ  ⊢ -(t ^ 2 / s) * qq l z x = -(qq l z x / s) * t ^ 2 -/ ring]
    --> ⊢ ∫ (s_1 : ℝ) in Set.Ioi 0, 2 / √(π * s) * rexp (-(rho l z x ^ 2 / s) * s_1 ^ 2) = (rho l z x)⁻¹
    rw [integral_const_mul,integral_gaussian_Ioi,div_div_eq_mul_div,sqrt_div' _ (sq_nonneg _),sqrt_sq p.le]; /-> ⊢ 2 / √(π * s) * (√(π * s) / rho l z x / 2) = (rho l z x)⁻¹ -/ field_simp⟩)]
  --> ⊢ ∫ (s_1 : ℝ) in Set.Ioi 0, ∫ (x : Cf n), 2 / √(π * s) * rexp (-(s_1 ^ 2 / s) * qq l z x) * w x = S * kP s D a b c
  have R (u:ℝ) (h:u∈Set.Ioo 0 1):0<1-u^2:=by nlinarith [h.1,h.2]
  have im:(fun u=>u/√(1-u^2)) '' Set.Ioo 0 1=Set.Ioi 0:=by
    ext t; constructor
    --> t : ℝ  ⊢ t ∈ (fun u => u / √(1 - u ^ 2)) '' Set.Ioo 0 1 → t ∈ Set.Ioi 0
    · rintro ⟨u,h,rfl⟩; /-> u : ℝ;  h : u ∈ Set.Ioo 0 1  ⊢ (fun u => u / √(1 - u ^ 2)) u ∈ Set.Ioi 0 -/ exact div_pos h.1 (sqrt_pos.2 (R u h))
    --> t : ℝ  ⊢ t ∈ Set.Ioi 0 → t ∈ (fun u => u / √(1 - u ^ 2)) '' Set.Ioo 0 1
    · intro (h:0<t); refine ⟨sin (arctan t),⟨by simpa,?_⟩,?_⟩
      --> h : 0 < t  ⊢ sin (arctan t) < 1
      · nlinarith [cos_arctan_pos t,sin_sq_add_cos_sq (arctan t)]
      --> h : 0 < t  ⊢ (fun u => u / √(1 - u ^ 2)) (sin (arctan t)) = t
      · dsimp; /-> ⊢ sin (arctan t) / √(1 - sin (arctan t) ^ 2) = t -/ rw [←cos_sq',sqrt_sq (cos_arctan_pos t).le,←tan_eq_sin_div_cos,tan_arctan]
  rw [←im,integral_image_eq_integral_abs_deriv_smul measurableSet_Ioo (f':=fun u=>1/√(1-u^2)^3)]
  --> ⊢ ∫ (x : ℝ) in Set.Ioo 0 1, |1 / √(1 - x ^ 2) ^ 3| • ∫ (x_1 : Cf n), 2 / √(π * s) * rexp (-((x / √(1 - x ^ 2)) ^ 2 / s) * qq l z x_1) * w x_1 = S * kP s D a b c
  · have i j (a:ℝ):IntegrableOn (fun t:ℝ=>a*(t^(2*j)*rexp (-(D/s)*t^2))) (Set.Ioo 0 1):=(Continuous.integrableOn_Icc (by fun_prop)).mono_set Set.Ioo_subset_Icc_self
    simp only [kP,boysI,←integral_const_mul]
    --> ⊢ … = S * (2 / √(π * s) * (((∫ (a_1 : ℝ) in Set.Ioo 0 1, a * (a_1 ^ (2 * 0) * rexp (-(D / s) * a_1 ^ 2))) + ∫ (a : ℝ) in Set.Ioo 0 1, b * (a ^ (2 * 1) * rexp (-(D / s) * a ^ 2))) + ∫ (a : ℝ) in Set.Ioo 0 1, c * (a ^ (2 * 2) * rexp (-(D / s) * a ^ 2))))
    rw [←integral_add (i 0 a) (i 1 b),←integral_add (by exact (i 0 a).add (i 1 b)) (i 2 c),←integral_const_mul,←integral_const_mul]
    --> ⊢ … = ∫ (a_1 : ℝ) in Set.Ioo 0 1, S * (2 / √(π * s) * (… + b * (a_1 ^ (2 * 1) * rexp (-(D / s) * a_1 ^ 2)) + c * (a_1 ^ (2 * 2) * rexp (-(D / s) * a_1 ^ 2))))
    refine setIntegral_congr_fun measurableSet_Ioo fun u k=>?_
    --> u : ℝ;  k : u ∈ Set.Ioo 0 1
    --> ⊢ |1 / √(1 - u ^ 2) ^ 3| • ∫ (x : Cf n), 2 / √(π * s) * rexp (-((u / √(1 - u ^ 2)) ^ 2 / s) * qq l z x) * w x = S * (2 / √(π * s) * (a * (u ^ (2 * 0) * rexp (-(D / s) * u ^ 2)) + b * (u ^ (2 * 1) * rexp (-(D / s) * u ^ 2)) + c * (u ^ (2 * 2) * rexp (-(D / s) * u ^ 2))))
    have p:=R u k
    --> p : 0 < 1 - u ^ 2
    have e:(u/√(1-u^2))^2=1/√(1-u^2)^2-1:=by rw [div_pow,sq_sqrt p.le]; field_simp; /-> ⊢ u ^ 2 = 1 - (1 - u ^ 2) -/ ring
    simp only [e,mul_assoc (2/√(π*s)),integral_const_mul]
    --> ⊢ |1 / √(1 - u ^ 2) ^ 3| • (2 / √(π * s) * ∫ (a : Cf n), rexp (-((1 / √(1 - u ^ 2) ^ 2 - 1) / s) * qq l z a) * w a) = …
    rw [h _ (sqrt_pos.2 p) (by simp [sq_nonneg]),sq_sqrt p.le,sub_sub_cancel,abs_of_pos (by positivity),smul_eq_mul]; simp only [Nat.reduceMul,pow_zero]; /-> ⊢ 1 / √(1 - u ^ 2) ^ 3 * (2 / √(π * s) * (S * √(1 - u ^ 2) ^ 3 * rexp (-(D / s) * u ^ 2) * (a + b * u ^ 2 + c * (u ^ 2) ^ 2))) = S * (2 / √(π * s) * (a * (1 * rexp (-(D / s) * u ^ 2)) + b * (u ^ 2 * rexp (-(D / s) * u ^ 2)) + c * (u ^ 4 * rexp (-(D / s) * u ^ 2)))) -/ field_simp
  --> ⊢ ∀ x ∈ Set.Ioo 0 1, HasDerivWithinAt (fun u => u / √(1 - u ^ 2)) (1 / √(1 - x ^ 2) ^ 3) (Set.Ioo 0 1) x
  · intro u k; have p:=R u k
    --> u : ℝ;  k : u ∈ Set.Ioo 0 1;  p : 0 < 1 - u ^ 2
    --> ⊢ HasDerivWithinAt (fun u => u / √(1 - u ^ 2)) (1 / √(1 - u ^ 2) ^ 3) (Set.Ioo 0 1) u
    refine (((hasDerivAt_id' u).fun_div (((hasDerivAt_pow 2 u).const_sub 1).sqrt p.ne') (by positivity)).congr_deriv ?_).hasDerivWithinAt
    --> ⊢ (1 * √(1 - u ^ 2) - u * (-(↑2 * u ^ (2 - 1)) / (2 * √(1 - u ^ 2)))) / √(1 - u ^ 2) ^ 2 = 1 / √(1 - u ^ 2) ^ 3
    field_simp; rw [sq_sqrt p.le]; push_cast; /-> ⊢ (1 - u ^ 2) * 2 - -(u * 2 * u ^ 1) = 2 -/ ring
  --> ⊢ Set.InjOn (fun u => u / √(1 - u ^ 2)) (Set.Ioo 0 1)
  · refine StrictMonoOn.injOn fun u h v k l=>?_
    --> l0 : l✝ ≠ 0
    --> h✝ : ∀ (r : ℝ), 0 < r → r ≤ 1 → ∫ (x : Cf n), rexp (-((1 / r ^ 2 - 1) / s) * qq l✝ z x) * w x = S * r ^ 3 * rexp (-(D / s) * (1 - r ^ 2)) * (a + b * (1 - r ^ 2) + c * (1 - r ^ 2) ^ 2)
    --> m : Measurable (qq l✝ z);  u : ℝ;  h : u ∈ Set.Ioo 0 1;  v : ℝ;  k : v ∈ Set.Ioo 0 1;  l : u < v
    --> ⊢ u / √(1 - u ^ 2) < v / √(1 - v ^ 2)
    have:=R v k; /-> this : 0 < 1 - v ^ 2 -/ exact div_lt_div₀ l (sqrt_le_sqrt (by nlinarith [h.1])) k.1.le (by positivity)
namespace Ga
variable {g h:Ga n} {l:Fin n→ℝ}
lemma ok.sp' (a:g.ok) (l0:l≠0):0<g.cv l l := a.pos.inv.dotProduct_mulVec_pos l0
lemma ok.v0 (a:g.ok) (l0:l≠0) (z):HI (fun x=>(rho l z x)⁻¹*g.ev x) (g.S*kV (g.cv l l) (g.dt l z l z)) := by
  refine (mix1 l0 z a.dec g.S _ (g.dt l z l z) 1 0 0 (a.sp' l0) fun r p q=>?_).eq (fun _=>rfl) (by simp [kP,kV,bze])
  --> r : ℝ;  p : 0 < r;  q : r ≤ 1
  --> ⊢ ∫ (x : Cf n), rexp (-((1 / r ^ 2 - 1) / g.cv l l) * qq l z x) * g.ev x = g.S * r ^ 3 * rexp (-(g.dt l z l z / g.cv l l) * (1 - r ^ 2)) * (1 + 0 * (1 - r ^ 2) + 0 * (1 - r ^ 2) ^ 2)
  obtain ⟨h,o,e,s,_⟩:=a.tilt l z (a.sp' l0) r p q
  --> h : Ga n;  o : h.ok
  --> e : ∀ (x : Cf n), h.ev x = rexp (-((1 / r ^ 2 - 1) / g.cv l l) * qq l z x) * g.ev x
  --> s : h.S = g.S * r ^ 3 * rexp (-(g.dt l z l z / g.cv l l) * (1 - r ^ 2))
  --> right✝ : (∀ (m : Fin n → ℝ), h.cv m m = g.cv m m - (1 - r ^ 2) * g.cv m l ^ 2 / g.cv l l) ∧ ∀ (m : Fin n → ℝ) (w : ℝ) (k : Fin 3), h.mu m w k = g.mu m w k - (1 - r ^ 2) * g.cv m l / g.cv l l * g.mu l (z k) k
  simp only [←e,o.e0.2,s]; /-> ⊢ … = g.S * r ^ 3 * rexp (-(g.dt l z l z / g.cv l l) * (1 - r ^ 2)) * … -/ ring
lemma ok.v1 (a:g.ok) (l0:l≠0) (z m w):HI (fun x=>(rho l z x)⁻¹*(qq m w x*g.ev x)) (g.S*kQ (g.cv l l) (g.dt l z l z) (g.cv m m) (g.cv m l) (g.dt m w m w) (g.dt m w l z)) := by
  refine mix1 l0 z ((polqq m w).dec a.dec) g.S _ _ _ _ _ (a.sp' l0) fun r p q=>?_
  --> r : ℝ;  p : 0 < r;  q : r ≤ 1
  --> ⊢ ∫ (x : Cf n), rexp (-((1 / r ^ 2 - 1) / g.cv l l) * qq l z x) * (qq m w x * g.ev x) = g.S * r ^ 3 * rexp (-(g.dt l z l z / g.cv l l) * (1 - r ^ 2)) * (1.5 * g.cv m m + g.dt m w m w + (-1.5 * g.cv m l * g.cv m l / g.cv l l - 2 * g.cv m l * g.dt m w l z / g.cv l l) * (1 - r ^ 2) + g.cv m l * g.cv m l * g.dt l z l z / (g.cv l l * g.cv l l) * (1 - r ^ 2) ^ 2)
  obtain ⟨h,o,e,s,c,u⟩:=a.tilt l z (a.sp' l0) r p q
  --> h : Ga n;  o : h.ok
  --> e : ∀ (x : Cf n), h.ev x = rexp (-((1 / r ^ 2 - 1) / g.cv l l) * qq l z x) * g.ev x
  --> s : h.S = g.S * r ^ 3 * rexp (-(g.dt l z l z / g.cv l l) * (1 - r ^ 2))
  --> c : ∀ (m : Fin n → ℝ), h.cv m m = g.cv m m - (1 - r ^ 2) * g.cv m l ^ 2 / g.cv l l
  --> u : ∀ (m : Fin n → ℝ) (w : ℝ) (k : Fin 3), h.mu m w k = g.mu m w k - (1 - r ^ 2) * g.cv m l / g.cv l l * g.mu l (z k) k
  simp only [mul_left_comm _ (qq m w _),←e,(o.q1 m w).2,s]; congr 1
  --> ⊢ 3 / 2 * h.cv m m + h.dt m w m w = … + …
  simp only [c,dt,u,Fin.sum_univ_three]; ring
lemma ok.vr (a:g.ok) (l0:l≠0) (z):HI (fun x=>rho l z x*g.ev x) (g.S*kR (g.cv l l) (g.dt l z l z)) := by
  refine (a.v1 l0 z l z).eq (fun x=>by rw [←rho2]; field_simp) ?_
  --> ⊢ g.S * kR (g.cv l l) (g.dt l z l z) = g.S * kQ (g.cv l l) (g.dt l z l z) (g.cv l l) (g.cv l l) (g.dt l z l z) (g.dt l z l z)
  have:=a.sp' l0; rw [kRe _ _ this]; unfold kQ; /-> this : 0 < g.cv l l  ⊢ g.S * kP (g.cv l l) (g.dt l z l z) (1.5 * g.cv l l + g.dt l z l z) (-1.5 * g.cv l l - 2 * g.dt l z l z) (g.dt l z l z) = g.S * kP (g.cv l l) (g.dt l z l z) (1.5 * g.cv l l + g.dt l z l z) (-1.5 * g.cv l l * g.cv l l / g.cv l l - 2 * g.cv l l * g.dt l z l z / g.cv l l) (g.cv l l * g.cv l l * g.dt l z l z / (g.cv l l * g.cv l l)) -/ congr 2 <;> field_simp
lemma ok.v2 (a:g.ok) (l0:l≠0) (z):HI (fun x=>(rho l z x)⁻¹^2*g.ev x) (g.S*(2/g.cv l l*rexp (-(g.dt l z l z/g.cv l l))*boys 0 (-(g.dt l z l z/g.cv l l)))) := by
  have A:Adm volume fun x=>(rho l z x)⁻¹^2:=adm2 _ (LMs l0) _
  refine ⟨A _ a.dec,?_⟩
  --> ⊢ ∫ (x : Cf n), … x = g.S * …
  have m:=(polqq l z).1; have s0:=a.sp' l0
  --> m : Measurable (qq l z);  s0 : 0 < g.cv l l
  rw [mixF (fun t x=>rexp (-t*qq l z x)) _ _ (by fun_prop) (fun _ _=>by positivity) A a.dec ((aene _ (LMs l0) (.toLp 2 z)).mono fun x (p:0<rho l z x)=>⟨by positivity,by
    --> x : Cf n;  p : 0 < rho l z x  ⊢ ∫ (s : ℝ) in Set.Ioi 0, rexp (-s * qq l z x) = (rho l z x)⁻¹ ^ 2
    simpa [←rho2,mul_comm] using integral_exp_mul_Ioi (a:= -rho l z x^2) (by nlinarith) 0⟩)]
  --> ⊢ ∫ (s : ℝ) in Set.Ioi 0, ∫ (x : Cf n), rexp (-s * qq l z x) * g.ev x = …
  have im:(fun r:ℝ=>(1/r^2-1)/g.cv l l) '' Set.Ioo 0 1=Set.Ioi 0:=by
    ext t; constructor
    --> t : ℝ  ⊢ t ∈ (fun r => (1 / r ^ 2 - 1) / g.cv l l) '' Set.Ioo 0 1 → t ∈ Set.Ioi 0
    · rintro ⟨u,⟨p,q⟩,rfl⟩; /-> u : ℝ;  p : 0 < u;  q : u < 1  ⊢ (fun r => (1 / r ^ 2 - 1) / g.cv l l) u ∈ Set.Ioi 0 -/ exact div_pos (by field_simp; nlinarith) s0
    --> t : ℝ  ⊢ t ∈ Set.Ioi 0 → t ∈ (fun r => (1 / r ^ 2 - 1) / g.cv l l) '' Set.Ioo 0 1
    · intro (h:0<t); refine ⟨√(1/(1+t*g.cv l l)),⟨by positivity,?_⟩,?_⟩
      --> h : 0 < t  ⊢ √(1 / (1 + t * g.cv l l)) < 1
      · rw [sqrt_lt' one_pos]; field_simp; /-> ⊢ 1 < 1 + t * g.cv l l -/ nlinarith
      --> h : 0 < t  ⊢ (fun r => (1 / r ^ 2 - 1) / g.cv l l) √(1 / (1 + t * g.cv l l)) = t
      · dsimp; rw [sq_sqrt (by positivity)]; field_simp; /-> ⊢ 1 + t * g.cv l l - 1 = t * g.cv l l -/ ring
  rw [←im,integral_image_eq_integral_abs_deriv_smul measurableSet_Ioo (f':=fun u=> -(2/u^3/g.cv l l))]
  --> ⊢ ∫ (x : ℝ) in Set.Ioo 0 1, |(-(2 / x ^ 3 / g.cv l l))| • ∫ (x_1 : Cf n), rexp (-((1 / x ^ 2 - 1) / g.cv l l) * qq l z x_1) * g.ev x_1 = …
  · simp only [boysI,←integral_const_mul]
    --> ⊢ … = ∫ (a : ℝ) in Set.Ioo 0 1, g.S * (… * (a ^ (2 * 0) * rexp (- -(g.dt l z l z / g.cv l l) * a ^ 2)))
    refine setIntegral_congr_fun measurableSet_Ioo fun r ⟨p,q⟩=>?_
    --> r : ℝ;  x✝ : r ∈ Set.Ioo 0 1;  p : 0 < r;  q : r < 1
    --> ⊢ |(-(2 / r ^ 3 / g.cv l l))| • ∫ (x : Cf n), rexp (-((1 / r ^ 2 - 1) / g.cv l l) * qq l z x) * g.ev x = g.S * (… * (r ^ (2 * 0) * rexp (- -(g.dt l z l z / g.cv l l) * r ^ 2)))
    obtain ⟨h,o,e,s,_⟩:=a.tilt l z s0 r p q.le
    --> h : Ga n;  o : h.ok
    --> e : ∀ (x : Cf n), h.ev x = rexp (-((1 / r ^ 2 - 1) / g.cv l l) * qq l z x) * g.ev x
    --> s : h.S = g.S * r ^ 3 * rexp (-(g.dt l z l z / g.cv l l) * (1 - r ^ 2))
    --> right✝ : (∀ (m : Fin n → ℝ), h.cv m m = g.cv m m - (1 - r ^ 2) * g.cv m l ^ 2 / g.cv l l) ∧ ∀ (m : Fin n → ℝ) (w : ℝ) (k : Fin 3), h.mu m w k = g.mu m w k - (1 - r ^ 2) * g.cv m l / g.cv l l * g.mu l (z k) k
    simp only [←e,o.e0.2,s]; rw [abs_neg,abs_of_pos (by positivity),smul_eq_mul,mul_one_sub,sub_eq_add_neg,exp_add,←neg_mul,mul_zero,pow_zero]; /-> ⊢ 2 / r ^ 3 / g.cv l l * (g.S * r ^ 3 * (rexp (-(g.dt l z l z / g.cv l l)) * …)) = g.S * (2 / g.cv l l * rexp (-(g.dt l z l z / g.cv l l)) * (1 * rexp (- -(g.dt l z l z / g.cv l l) * r ^ 2))) -/ field_simp
  --> ⊢ ∀ x ∈ Set.Ioo 0 1, HasDerivWithinAt (fun r => (1 / r ^ 2 - 1) / g.cv l l) (-(2 / x ^ 3 / g.cv l l)) (Set.Ioo 0 1) x
  · intro u ⟨p,q⟩
    --> u : ℝ;  p : 0 < u;  q : u < 1
    --> ⊢ HasDerivWithinAt (fun r => (1 / r ^ 2 - 1) / g.cv l l) (-(2 / u ^ 3 / g.cv l l)) (Set.Ioo 0 1) u
    refine (((((hasDerivAt_const u (1:ℝ)).fun_div (hasDerivAt_pow 2 u) (by positivity)).sub_const 1).div_const _).congr_deriv ?_).hasDerivWithinAt
    --> ⊢ (0 * u ^ 2 - 1 * (↑2 * u ^ (2 - 1))) / (u ^ 2) ^ 2 / g.cv l l = -(2 / u ^ 3 / g.cv l l)
    field_simp; push_cast; /-> ⊢ 0 * u ^ 2 - 2 * u ^ 1 = -(u * 2) -/ ring
  --> ⊢ Set.InjOn (fun r => (1 / r ^ 2 - 1) / g.cv l l) (Set.Ioo 0 1)
  · intro u h v k e; /-> u : ℝ;  h : u ∈ Set.Ioo 0 1;  v : ℝ;  k : v ∈ Set.Ioo 0 1;  e : (fun r => (1 / r ^ 2 - 1) / g.cv l l) u = (fun r => (1 / r ^ 2 - 1) / g.cv l l) v  ⊢ u = v -/ simpa [s0.ne',sq_eq_sq₀ h.1.le k.1.le] using e
def op (g:Ga n) (th Z m:ℝ) (z:Fin 3→ℝ) (i:Fin n) (x:Cf n):ℝ := (3*th*g.A i i+m-2*th*qq (g.A i) (g.b · i) x-Z*(rho (Pi.single i 1) z x)⁻¹)*g.ev x
lemma ok.opA (a:g.ok) (b:h.ok) (th Z m z i):let G:=g.add h; let e:Fin n→ℝ:=Pi.single i 1
  ∫ x,g.op th Z m z i x*h.ev x=G.S*kA th Z m (g.A i i) (G.cv (g.A i) (g.A i)) (G.dt (g.A i) (g.b · i) (g.A i) (g.b · i)) (G.cv e e) (G.dt e z e z) := by
  intro G e; have o:G.ok:=a.add b; have l:e≠0:=by simp [e]
  --> G : Ga n;  e : Fin n → ℝ
  --> ⊢ ∫ (x : Cf n), g.op th Z m z i x * h.ev x = G.S * kA th Z m (g.A i i) (G.cv (g.A i) (g.A i)) (G.dt (g.A i) (fun x => g.b x i) (g.A i) fun x => g.b x i) (G.cv e e) (G.dt e z e z)
  exact ((((o.e0.cm (3*th*g.A i i+m)).sub ((o.q1 (g.A i) (g.b · i)).cm (2*th))).sub ((o.v0 l z).cm Z)).eq (fun x=>by simp only [op,G,e,ev_add]; ring) (by unfold kA; ring)).2
lemma ok.opG (a:g.ok) (b:h.ok) (th Z m z i):let G:=g.add h; let e:Fin n→ℝ:=Pi.single i 1; let u:=g.A i; let v:=h.A i; let p:=(g.b · i); let q:=(h.b · i)
  ∫ x,g.op th Z m z i x*h.op th Z m z i x=G.S*kAA th Z m (g.A i i) (h.A i i) (G.cv u u) (G.cv v v) (G.cv u v) (G.cv u e) (G.cv v e) (G.cv e e) (G.dt u p u p) (G.dt v q v q) (G.dt u p v q) (G.dt u p e z) (G.dt v q e z) (G.dt e z e z) := by
  intro G e u v p q; have o:G.ok:=a.add b; have l:e≠0:=by simp [e]
  --> G : Ga n;  e u v : Fin n → ℝ;  p q : Fin 3 → ℝ
  --> ⊢ ∫ (x : Cf n), g.op th Z m z i x * h.op th Z m z i x = G.S * kAA th Z m (g.A i i) (h.A i i) (G.cv u u) (G.cv v v) (G.cv u v) (G.cv u e) (G.cv v e) (G.cv e e) (G.dt u p u p) (G.dt v q v q) (G.dt u p v q) (G.dt u p e z) (G.dt v q e z) (G.dt e z e z)
  let P:=3*th*g.A i i+m; let Q:=3*th*h.A i i+m
  exact ((((((((o.e0.cm (P*Q)).sub ((o.q1 u p).cm (2*th*Q))).sub ((o.q1 v q).cm (2*th*P))).add ((o.q2 u p v q).cm (4*th*th))).sub ((o.v0 l z).cm (Z*(P+Q)))).add (((o.v1 l z u p).add (o.v1 l z v q)).cm (2*th*Z))).add ((o.v2 l z).cm (Z*Z))).eq (fun x=>by simp only [op,G,e,u,v,p,q,P,Q,ev_add]; ring) (by simp only [kAA,P,Q,kQ,kP,kV,bze]; ring)).2
lemma ok.l2 (a:g.ok) (th Z m z i):MemLp (g.op th Z m z i) 2 volume := by
  have p:Pol fun x=>3*th*g.A i i+m-2*th*qq (g.A i) (g.b · i) x:=by fun_prop
  convert! (p.dec a.dec).l2.sub (((adm2 (μ:=volume) _ (LMs (l:=Pi.single i 1) (by simp)) (.toLp 2 z)).l2 (by fun_prop) a.dec).const_mul Z) using 1
  --> ⊢ g.op th Z m z i = (fun x => (3 * th * g.A i i + m - 2 * th * qq (g.A i) (fun x => g.b x i) x) * g.ev x) - fun x => Z * (‖(LM (Pi.single i 1)) x - WithLp.toLp 2 z‖⁻¹ * g.ev x)
  ext x; simp only [op,rho,Pi.sub_apply]; /-> x : Cf n  ⊢ (3 * th * g.A i i + m - … - Z * …) * g.ev x = (3 * th * g.A i i + m - 2 * th * qq (g.A i) (fun x => g.b x i) x) * g.ev x - Z * (‖(LM (Pi.single i 1)) x - WithLp.toLp 2 z‖⁻¹ * g.ev x) -/ ring
lemma okL (g:Ga n) (L:Fin n→Fin n→ℝ) (e:ℝ) (p:0<e) (h:∀ i j,g.A i j=∑ k,L i k*L j k+if i=j then e else 0):g.ok := by
  refine ⟨by ext i j; simp only [transpose_apply,h,mul_comm (L i _),@eq_comm _ i j],e,p,fun x=>?_⟩
  --> x : Fin n → ℝ  ⊢ e * ∑ i, x i ^ 2 ≤ x ⬝ᵥ g.A *ᵥ x
  have:x⬝ᵥg.A*ᵥx=∑ k,(∑ i,x i*L i k)^2+e*∑ i,x i^2:=by
    simp [dotProduct,mulVec,h,add_mul,mul_add,sum_add_distrib,sq]; congr 1 <;> sx
    --> ⊢ ∑ x_1, ∑ x_2, ∑ i, x x_1 * (L x_1 i * L x_2 i * x x_2) = ∑ x_1, ∑ x_2, ∑ i, x i * L i x_1 * (x x_2 * L x_2 x_1)
    · sp 2 0 0
    --> ⊢ ∑ x_1, x x_1 * (e * x x_1) = ∑ i, e * (x i * x i)
    · sp 0
  rw [this,le_add_iff_nonneg_left]; /-> ⊢ 0 ≤ ∑ k, (∑ i, x i * L i k) ^ 2 -/ positivity
end Ga
end
end
section
section
variable {E:Type} [NormedAddCommGroup E] [NormedSpace ℝ E] [MeasurableSpace E] [BorelSpace E] [FiniteDimensional ℝ E]
def DC (F:ℕ→E→ℝ) (f:E→ℝ):Prop := (∃ b,Dec b ∧ ∀ n x,|F n x|≤b x) ∧ ∀ x,Tendsto (F · x) atTop (𝓝 (f x))
variable {F G:ℕ→E→ℝ} {f g:E→ℝ}
lemma DC.add (h:DC F f) (k:DC G g):DC (fun n x=>F n x+G n x) fun x=>f x+g x := by
  obtain ⟨⟨a,b,c⟩,d⟩:=h; obtain ⟨⟨p,q,r⟩,s⟩:=k
  --> d : ∀ (x : E), Tendsto (fun x_1 => F x_1 x) atTop (𝓝 (f x));  a : E → ℝ;  b : Dec a
  --> c : ∀ (n : ℕ) (x : E), |F n x| ≤ a x;  s : ∀ (x : E), Tendsto (fun x_1 => G x_1 x) atTop (𝓝 (g x))
  --> p : E → ℝ;  q : Dec p;  r : ∀ (n : ℕ) (x : E), |G n x| ≤ p x
  exact ⟨⟨_,b.add q,fun n x=>(abs_add_le _ _).trans (add_le_add (c n x) (r n x))⟩,fun x=>(d x).add (s x)⟩
lemma DC.sub (h:DC F f) (k:DC G g):DC (fun n x=>F n x-G n x) fun x=>f x-g x := by
  obtain ⟨⟨a,b,c⟩,d⟩:=h; obtain ⟨⟨p,q,r⟩,s⟩:=k
  --> d : ∀ (x : E), Tendsto (fun x_1 => F x_1 x) atTop (𝓝 (f x));  a : E → ℝ;  b : Dec a
  --> c : ∀ (n : ℕ) (x : E), |F n x| ≤ a x;  s : ∀ (x : E), Tendsto (fun x_1 => G x_1 x) atTop (𝓝 (g x))
  --> p : E → ℝ;  q : Dec p;  r : ∀ (n : ℕ) (x : E), |G n x| ≤ p x
  exact ⟨⟨_,b.add q,fun n x=>(abs_sub _ _).trans (add_le_add (c n x) (r n x))⟩,fun x=>(d x).sub (s x)⟩
lemma DC.comp (h:DC F f) (T:E≃L[ℝ]E):DC (fun n x=>F n (T x)) fun x=>f (T x) := by
  obtain ⟨⟨a,b,c⟩,d⟩:=h; /-> d : ∀ (x : E), Tendsto (fun x_1 => F x_1 x) atTop (𝓝 (f x));  a : E → ℝ;  b : Dec a;  c : ∀ (n : ℕ) (x : E), |F n x| ≤ a x -/ exact ⟨⟨_,b.comp T,fun n x=>c n _⟩,fun x=>d _⟩
lemma DC.mk' (d:Dec g) (C:ℝ) (h:∀ x,g x≠0→(∀ n,|F n x|≤C) ∧ Tendsto (F · x) atTop (𝓝 (f x))):DC (fun n x=>g x*F n x) fun x=>g x*f x := by
  refine ⟨⟨_,d.abs.cm C,fun n x=>?_⟩,fun x=>?_⟩ <;> by_cases z:g x=0
  --> n : ℕ;  x : E;  z : g x = 0  ⊢ |(fun n x => g x * F n x) n x| ≤ C * |g x|
  · simp [z]
  --> n : ℕ;  x : E;  z : ¬g x = 0  ⊢ |(fun n x => g x * F n x) n x| ≤ C * |g x|
  · rw [abs_mul,mul_comm]; gcongr; /-> ⊢ |F n x| ≤ C -/ exact (h x z).1 n
  --> x : E;  z : g x = 0
  --> ⊢ Tendsto (fun x_1 => (fun n x => g x * F n x) x_1 x) atTop (𝓝 ((fun x => g x * f x) x))
  · simp [z]
  --> x : E;  z : ¬g x = 0
  --> ⊢ Tendsto (fun x_1 => (fun n x => g x * F n x) x_1 x) atTop (𝓝 ((fun x => g x * f x) x))
  · exact (h x z).2.const_mul _
lemma DC.wf {μ:Measure E} [μ.IsAddHaarMeasure] {w} (a:Adm μ w) {F:ℕ→DS E} {f:DS E} (h:DC (fun n=>(F n).1) f.1):Tendsto (fun n=>WF a (F n) (F n)) atTop (𝓝 (WF a f f)) := by
  obtain ⟨⟨b,d,c⟩,t⟩:=h
  --> t : ∀ (x : E), Tendsto (fun x_1 => (fun n => ↑(F n)) x_1 x) atTop (𝓝 (↑f x));  b : E → ℝ;  d : Dec b
  --> c : ∀ (n : ℕ) (x : E), |(fun n => ↑(F n)) n x| ≤ b x
  refine tendsto_integral_of_dominated_convergence _ (fun n=>(a.i _ _).1) (a _ (d.mul d)).norm (fun n=>.of_forall fun x=>?_) (.of_forall fun x=>((t x).mul (t x)).const_mul _)
  --> n : ℕ;  x : E  ⊢ ‖w x * (↑(F n) x * ↑(F n) x)‖ ≤ ‖w x * (b x * b x)‖
  have:=(c n x).trans (le_abs_self _)
  --> this : |(fun n => ↑(F n)) n x| ≤ |b x|
  simp only [Real.norm_eq_abs,abs_mul]; /-> ⊢ |w x| * (|↑(F n) x| * |↑(F n) x|) ≤ |w x| * (|b x| * |b x|) -/ gcongr _*(?_*?_)
def Cv (F:ℕ→NS E) (f:NS E):Prop := DC (fun n=>(nd (F n)).1) (nd f).1 ∧ ∀ v,DC (fun n=>(PD v (F n)).1) (PD v f).1
lemma Cv.sub {F G:ℕ→NS E} {f g} (h:Cv F f) (k:Cv G g):Cv (fun n=>F n-G n) (f-g) := ⟨h.1.sub k.1,fun v=>by simp only [map_sub]; /-> ⊢ DC (fun n => ↑((PD v) (F n) - (PD v) (G n))) ↑((PD v) f - (PD v) g) -/ exact (h.2 v).sub (k.2 v)⟩
lemma pd_comp (h:Nice f) (T:E≃L[ℝ]E) (v):pd v (fun x=>f (T x))=fun x=>pd (T v) f (T x) := LD.pd (fun x=>by simpa using ldpd h.s (T v) (T x)) (h.s.comp T.contDiff)
def CO (T:E≃L[ℝ]E):NS E→ₗ[ℝ]NS E := ⟨⟨fun f=>⟨fun x=>f.1 (T x),(ni f).s.comp T.contDiff,(ni f).d.comp T,fun v=>by rw [pd_comp (ni f)]; exact ((ni f).p _).comp T⟩,fun _ _=>rfl⟩,fun _ _=>rfl⟩
lemma CO_v (T:E≃L[ℝ]E) (f):(CO T f).1=fun x=>f.1 (T x) := rfl
lemma Cv.comp {F:ℕ→NS E} {f} (h:Cv F f) (T):Cv (fun n=>CO T (F n)) (CO T f) := ⟨h.1.comp T,fun v=>by simp only [PD_v,CO_v,pd_comp (ni _)]; /-> ⊢ DC (fun n x => pd (T v) (↑(F n)) (T x)) fun x => pd (T v) (↑f) (T x) -/ exact (h.2 (T v)).comp T⟩
lemma pd_mul (h:ContDiff ℝ (⊤:ℕ∞) f) (k:ContDiff ℝ (⊤:ℕ∞) g) (v):pd v (fun x=>f x*g x)=fun x=>pd v f x*g x+f x*pd v g x := ((ldpd h v).mul (ldpd k v)).pd (h.mul k)
lemma pdc (h:ContDiff ℝ (⊤:ℕ∞) f) (v):Continuous (pd v f) := (h.continuous_fderiv (by simp)).clm_apply continuous_const
lemma cutoff (f:NS E):∃ F,Cv F f ∧ ∀ n,HasCompactSupport (F n).1 := by
  let b:ContDiffBump (0:E):=default
  let e (n:ℕ):ℝ:=1/(n+1)
  have e0 n:0<e n:=by positivity
  have e1 n:|e n|≤1:=by rw [abs_of_pos (e0 n)]; /-> ⊢ e n ≤ 1 -/ exact div_le_one_of_le₀ (by simp) (by positivity)
  have t:Tendsto e atTop (𝓝 0):=tendsto_one_div_add_atTop_nhds_zero_nat
  have s n:ContDiff ℝ (⊤:ℕ∞) fun x=>b (e n•x):=b.contDiff.comp (by fun_prop)
  have c n:HasCompactSupport fun x=>f.1 x*b (e n•x):=(b.hasCompactSupport.comp_smul (e0 n).ne').mul_left
  have d g (h:Dec g):DC (fun n x=>g x*b (e n•x)) g:=by
    simpa [b.one_of_mem_closedBall (Metric.mem_closedBall_self b.rIn_pos.le)] using DC.mk' (F:=fun n x=>b (e n•x)) (f:=fun x=>b ((0:ℝ)•x)) h 1 fun x _=>⟨fun n=>by rw [abs_of_nonneg b.nonneg]; exact b.le_one,(b.continuous.tendsto _).comp (t.smul_const x)⟩
  refine ⟨fun n=>⟨_,Nice.cs ((ni f).s.mul (s n)) (c n)⟩,⟨d _ (ni f).d,fun v=>?_⟩,c⟩
  --> v : E  ⊢ DC (fun n => ↑((PD v) ((fun n => ⟨fun x => ↑f x * ↑b (e n • x), ⋯⟩) n))) ↑((PD v) f)
  have p n:pd v (fun x=>b (e n•x))=fun x=>e n*pd v b (e n•x):=LD.pd (fun x=>by simpa [pd,smul_comm (e n) _ v] using ldpd b.contDiff (e n•v) (e n•x)) (s n)
  have k:=pdc b.contDiff v
  --> k : Continuous[PseudoMetricSpace.toUniformSpace.toTopologicalSpace, _] (pd v ↑b)
  obtain ⟨C,h⟩:=k.bounded_above_of_compact_support (b.hasCompactSupport.fderiv_apply ℝ v)
  --> C : ℝ;  h : ∀ (x : E), ‖pd v (↑b) x‖ ≤ C
  simpa [pd_mul (ni f).s (s _),p] using (d _ ((ni f).p v)).add (DC.mk' (F:=fun n x=>e n*pd v b (e n•x)) (f:=fun x=>0*pd v b ((0:ℝ)•x)) (ni f).d (1*C) fun x _=>⟨fun n=>by rw [abs_mul]; gcongr; exacts [e1 n,h _],t.mul ((k.tendsto _).comp (t.smul_const x))⟩)
open Convolution Pointwise in
lemma density (f:NS E) (c:HasCompactSupport f.1) (b:NS E) (bc:HasCompactSupport b.1) (b1:(fun x=>b.1 x*f.1 x)=f.1) (W:Submodule ℝ (E→ℝ)) (w:∀ l:E→L[ℝ]ℝ,(fun x=>b.1 x*Real.exp (l x))∈W):∃ F,Cv F f ∧ ∀ n,(F n).1∈W := by
  let μ:Measure E:=Measure.addHaar
  let M:Submonoid C(E,ℝ):={carrier:={p|∃ l:E→L[ℝ]ℝ,∀ x,p x=Real.exp (l x)},one_mem':=⟨0,by simp⟩,mul_mem':=fun ⟨l,a⟩ ⟨m,b⟩=>⟨l+m,by simp [a,b,Real.exp_add]⟩}
  have se:(Algebra.adjoin ℝ (M:Set C(E,ℝ))).SeparatesPoints:=fun x y h=>by
    --> x y : E;  h : x ≠ y  ⊢ ∃ f ∈ (fun f => ⇑f) '' ↑(Algebra.adjoin ℝ ↑M), f x ≠ f y
    obtain ⟨l,h⟩:=SeparatingDual.exists_separating_of_ne (R:=ℝ) h
    --> l : StrongDual ℝ E;  h : l x ≠ l y
    exact ⟨_,⟨⟨fun x=>Real.exp (l x),by fun_prop⟩,Algebra.subset_adjoin ⟨l,fun _=>rfl⟩,rfl⟩,by simpa⟩
  let e (n:ℕ):ℝ:=1/(n+1)
  have e0 n:0<e n:=by positivity
  have e1 n:e n≤1:=div_le_one_of_le₀ (by simp) (by positivity)
  have t:Tendsto e atTop (𝓝 0):=tendsto_one_div_add_atTop_nhds_zero_nat
  let K n:ContDiffBump (0:E):=⟨e n/2,e n,half_pos (e0 n),half_lt_self (e0 n)⟩
  choose p pm pe using fun n=>ContinuousMap.exists_mem_subalgebra_near_continuous_of_isCompact_of_separatesPoints se ⟨_,(K n).continuous_normed (μ:=μ)⟩ ((IsCompact.prod bc c).image continuous_sub) (e0 n)
  --> p : ℕ → C(E, ℝ);  pm : ∀ (n : ℕ), p n ∈ Algebra.adjoin ℝ ↑M
  --> pe : ∀ (n : ℕ), ∀ x ∈ (fun p => p.1 - p.2) '' tsupport ↑b ×ˢ tsupport ↑f, ‖(p n) x - { toFun := (K n).normed μ, continuous_toFun := ⋯ } x‖ < e n
  let L:ℝ→L[ℝ]ℝ→L[ℝ]ℝ:=.lsmul ℝ ℝ
  have cv (p g:E→ℝ) x:(p⋆[L,μ]g) x=∫ y,p (x-y)*g y∂μ:=convolution_lsmul_swap
  have I {p g:E→ℝ} (h:Continuous p) (k:Continuous g) (s:HasCompactSupport g) x:Integrable (fun y=>p (x-y)*g y) μ:=Continuous.integrable_of_hasCompactSupport (by fun_prop) s.mul_left
  have d (a g:E→ℝ) (da:Dec a) (sa:tsupport a⊆tsupport b.1) (k:Continuous g) (sg:tsupport g⊆tsupport f.1):DC (fun n x=>a x*(⇑(p n)⋆[L,μ]g) x) fun x=>a x*g x:=by
    have s:HasCompactSupport g:=IsCompact.of_isClosed_subset c (isClosed_tsupport _) sg
    obtain ⟨C,h⟩:=k.bounded_above_of_compact_support s
    --> C : ℝ;  h : ∀ (x : E), ‖g x‖ ≤ C
    refine DC.mk' da (∫ y,‖g y‖∂μ+C) fun x ax=>?_
    --> x : E;  ax : a x ≠ 0
    --> ⊢ (∀ (n : ℕ), |(⇑(p n) ⋆[L, μ] g) x| ≤ ∫ (y : E), ‖g y‖ ∂μ + C) ∧ Tendsto (fun x_1 => (⇑(p x_1) ⋆[L, μ] g) x) atTop (𝓝 (g x))
    have u n:‖(⇑(p n)⋆[L,μ]g) x-((K n).normed μ⋆[L,μ]g) x‖≤e n*∫ y,‖g y‖∂μ:=by
      rw [cv,cv,←integral_sub (I (p n).continuous k s x) (I (K n).continuous_normed k s x),←integral_const_mul]
      --> ⊢ ‖∫ (a : E), (p n) (x - a) * g a - (K n).normed μ (x - a) * g a ∂μ‖ ≤ ∫ (a : E), e n * ‖g a‖ ∂μ
      refine norm_integral_le_of_norm_le ((k.integrable_of_hasCompactSupport s).norm.const_mul _) (.of_forall fun y=>?_)
      --> y : E  ⊢ ‖(p n) (x - y) * g y - (K n).normed μ (x - y) * g y‖ ≤ e n * ‖g y‖
      by_cases z:g y=0; /-> z : g y = 0 -/ simp [z]
      --> z : ¬g y = 0
      rw [←sub_mul,norm_mul]; gcongr; /-> ⊢ ‖(p n) (x - y) - (K n).normed μ (x - y)‖ ≤ e n -/ exact (pe n _ ⟨(x,y),⟨sa (subset_closure ax),sg (subset_closure z)⟩,rfl⟩).le
    constructor
    --> ⊢ ∀ (n : ℕ), |(⇑(p n) ⋆[L, μ] g) x| ≤ ∫ (y : E), ‖g y‖ ∂μ + C
    · intro n
      --> n : ℕ
      have:‖((K n).normed μ⋆[L,μ]g) x‖≤∫ y,(K n).normed μ y*C∂μ:=norm_integral_le_of_norm_le ((K n).integrable_normed.mul_const C) (.of_forall fun y=>by
        --> y : E  ⊢ ‖(L ((K n).normed μ y)) (g (x - y))‖ ≤ (K n).normed μ y * C
        have:=(K n).nonneg_normed (μ:=μ) y; simp [L,abs_of_nonneg this]; gcongr; /-> this : 0 ≤ (K n).normed μ y  ⊢ |g (x - y)| ≤ C -/ exact h _)
      rw [integral_mul_const,(K n).integral_normed] at this
      --> this : ‖((K n).normed μ ⋆[L, μ] g) x‖ ≤ 1 * C
      have v:=((norm_sub_norm_le _ _).trans (u n)).trans (mul_le_of_le_one_left (by positivity) (e1 n))
      --> v : ‖(⇑(p n) ⋆[L, μ] g) x‖ - ‖((K n).normed μ ⋆[L, μ] g) x‖ ≤ ∫ (y : E), ‖g y‖ ∂μ
      rw [←Real.norm_eq_abs]; /-> ⊢ ‖(⇑(p n) ⋆[L, μ] g) x‖ ≤ ∫ (y : E), ‖g y‖ ∂μ + C -/ linarith
    --> ⊢ Tendsto (fun x_1 => (⇑(p x_1) ⋆[L, μ] g) x) atTop (𝓝 (g x))
    · simpa [L] using (squeeze_zero_norm u (by simpa using t.mul_const _)).add (ContDiffBump.convolution_tendsto_right_of_continuous (μ:=μ) (φ:=K) t k x)
  have li n:=(p n).continuous.locallyIntegrable (μ:=μ)
  --> li : ∀ (n : ℕ), LocallyIntegrable (⇑(p n)) μ
  have s n:=c.contDiff_convolution_right L (li n) (ni f).s
  --> s : ∀ (n : ℕ), ContDiff ℝ (↑⊤) (⇑(p n) ⋆[L, μ] ↑f)
  have fc:=(ni f).s.continuous
  --> fc : Continuous[PseudoMetricSpace.toUniformSpace.toTopologicalSpace, _] ↑f
  refine ⟨fun n=>⟨_,Nice.cs ((ni b).s.mul (s n)) bc.mul_right⟩,⟨?_,fun v=>?_⟩,fun n=>?_⟩
  --> ⊢ DC (fun n => ↑(nd ((fun n => ⟨fun x => ↑b x * (⇑(p n) ⋆[L, μ] ↑f) x, ⋯⟩) n))) ↑(nd f)
  · have:=d _ _ (ni b).d le_rfl fc le_rfl; /-> this : DC (fun n x => ↑b x * (⇑(p n) ⋆[L, μ] ↑f) x) fun x => ↑b x * ↑f x -/ rwa [b1] at this
  --> v : E
  --> ⊢ DC (fun n => ↑((PD v) ((fun n => ⟨fun x => ↑b x * (⇑(p n) ⋆[L, μ] ↑f) x, ⋯⟩) n))) ↑((PD v) f)
  · have q n:pd v (⇑(p n)⋆[L,μ]f.1)=⇑(p n)⋆[L,μ]pd v f.1:=by
      ext x; rw [pd,(c.hasFDerivAt_convolution_right L (li n) ((ni f).s.of_le (by simp)) x).fderiv,convolution_precompR_apply L (li n) (c.fderiv ℝ) ((ni f).s.continuous_fderiv (by simp))]; /-> x : E  ⊢ (⇑(p n) ⋆[L, μ] fun a => (fderiv ℝ (↑f) a) v) x = (⇑(p n) ⋆[L, μ] pd v ↑f) x -/ rfl
    have:=(d _ _ ((ni b).p v) (tsupport_fderiv_apply_subset ℝ v) fc le_rfl).add (d _ _ (ni b).d le_rfl (pdc (ni f).s v) (tsupport_fderiv_apply_subset ℝ v))
    --> this : DC (fun n x => pd v (↑b) x * (⇑(p n) ⋆[L, μ] ↑f) x + ↑b x * (⇑(p n) ⋆[L, μ] pd v ↑f) x) fun x => pd v (↑b) x * ↑f x + ↑b x * pd v (↑f) x
    rw [←pd_mul (ni b).s (ni f).s,b1] at this
    --> this : DC (fun n x => pd v (↑b) x * (⇑(p n) ⋆[L, μ] ↑f) x + ↑b x * (⇑(p n) ⋆[L, μ] pd v ↑f) x) (pd v ↑f)
    simpa only [PD_v,pd_mul (ni b).s (s _),q] using this
  --> n : ℕ  ⊢ ↑((fun n => ⟨fun x => ↑b x * (⇑(p n) ⋆[L, μ] ↑f) x, ⋯⟩) n) ∈ W
  · have m:p n∈Subalgebra.toSubmodule (Algebra.adjoin ℝ (M:Set C(E,ℝ))):=pm n
    rw [Algebra.adjoin_eq_span,M.closure_eq] at m
    --> m : p n ∈ Submodule.span ℝ ↑M
    simp only [cv]; generalize p n=q at m
    --> q : C(E, ℝ);  m : q ∈ Submodule.span ℝ ↑M  ⊢ (fun x => ↑b x * ∫ (y : E), q (x - y) * ↑f y ∂μ) ∈ W
    induction m using Submodule.span_induction with
    --> ⊢ (fun x => ↑b x * ∫ (y : E), 0 (x - y) * ↑f y ∂μ) ∈ W
    | zero => convert! W.zero_mem; /-> x✝ : E  ⊢ ↑b x✝ * ∫ (y : E), 0 (x✝ - y) * ↑f y ∂μ = 0 x✝ -/ simp
    --> bc : HasCompactSupport ↑b✝;  b1 : (fun x => ↑b✝ x * ↑f x) = ↑f
    --> w : ∀ (l : E →L[ℝ] ℝ), (fun x => ↑b✝ x * Real.exp (l x)) ∈ W
    --> pe : ∀ (n : ℕ), ∀ x ∈ (fun p => p.1 - p.2) '' tsupport ↑b✝ ×ˢ tsupport ↑f, …
    --> d : ∀ (a g : E → ℝ), Dec a → tsupport a ⊆ tsupport ↑b✝ → …;  x y : C(E, ℝ)
    --> hx✝ : x ∈ Submodule.span ℝ ↑M;  hy✝ : y ∈ Submodule.span ℝ ↑M
    --> a : (fun x_1 => ↑b✝ x_1 * ∫ (y : E), x (x_1 - y) * ↑f y ∂μ) ∈ W
    --> b : (fun x => ↑b✝ x * ∫ (y_1 : E), y (x - y_1) * ↑f y_1 ∂μ) ∈ W
    --> ⊢ (fun x_1 => ↑b✝ x_1 * ∫ (y_1 : E), (x + y) (x_1 - y_1) * ↑f y_1 ∂μ) ∈ W
    | add x y _ _ a b => convert! W.add_mem a b using 1; ext z; /-> z : E  ⊢ ↑b✝ z * ∫ (y_1 : E), (x + y) (z - y_1) * ↑f y_1 ∂μ = ((fun x_1 => ↑b✝ x_1 * ∫ (y : E), x (x_1 - y) * ↑f y ∂μ) + fun x => ↑b✝ x * ∫ (y_1 : E), y (x - y_1) * ↑f y_1 ∂μ) z -/ simp [add_mul,integral_add (I x.continuous fc c z) (I y.continuous fc c z),mul_add]
    --> r : ℝ;  x : C(E, ℝ);  hx✝ : x ∈ Submodule.span ℝ ↑M
    --> a : (fun x_1 => ↑b x_1 * ∫ (y : E), x (x_1 - y) * ↑f y ∂μ) ∈ W
    --> ⊢ (fun x_1 => ↑b x_1 * ∫ (y : E), (r • x) (x_1 - y) * ↑f y ∂μ) ∈ W
    | smul r x _ a => convert! W.smul_mem r a using 1; ext z; simp [mul_assoc,integral_const_mul]; /-> z : E  ⊢ ↑b z * (r * ∫ (a : E), x (z - a) * ↑f a ∂μ) = r * (↑b z * ∫ (y : E), x (z - y) * ↑f y ∂μ) -/ ring
    --> h : q ∈ ↑M
    | mem q h => obtain ⟨l,h⟩:=h; convert! W.smul_mem (∫ y,Real.exp (-l y)*f.1 y∂μ) (w l) using 1; ext z; simp [h,sub_eq_add_neg,Real.exp_add,mul_assoc,integral_const_mul]; /-> l : E →L[ℝ] ℝ;  h : ∀ (x : E), q x = Real.exp (l x);  z : E  ⊢ ↑b z * (Real.exp (l z) * ∫ (a : E), Real.exp (-l a) * ↑f a ∂μ) = (∫ (y : E), Real.exp (-l y) * ↑f y ∂μ) * (↑b z * Real.exp (l z)) -/ ring
end
lemma onext {V H P:Type} [AddCommGroup V] [Module ℝ V] [NormedAddCommGroup H] [InnerProductSpace ℝ H] [Fintype P] (J:V→ₗ[ℝ]H) (inj:Function.Injective J) (φ:P→V) (o:Orthonormal ℝ fun p=>J (φ p)) (s:Finset V):∃ (m:ℕ) (e:P⊕Fin m→V),(∀ p,e (.inl p)=φ p) ∧ (Orthonormal ℝ fun p=>J (e p)) ∧ ∀ f∈s,∃ c:_→ℝ,∑ i,c i•e i=f := by
  let U:=Submodule.span ℝ (Set.range fun p=>J (φ p))
  have:FiniteDimensional ℝ U:=.span_of_finite _ (Set.finite_range _)
  let W:=U⊔(Submodule.span ℝ (s:Set V)).map J
  let b:=stdOrthonormalBasis ℝ ↥(Uᗮ⊓W)
  have r:W≤J.range:=sup_le (Submodule.span_le.2 (Set.range_subset_iff.2 fun p=>⟨_,rfl⟩)) LinearMap.map_le_range
  choose u hu using fun i=>r (b i).2.2
  --> u : Fin (Module.finrank ℝ ↥(Uᗮ ⊓ W)) → V
  --> hu : ∀ (i : Fin (Module.finrank ℝ ↥(Uᗮ ⊓ W))), J (u i) = ↑(b i)
  have z p i:⟪J (φ p),(b i).1⟫=0:=(b i).2.1 _ (Submodule.subset_span ⟨p,rfl⟩)
  refine ⟨_,Sum.elim φ u,fun _=>rfl,?_,fun f h=>?_⟩
  --> ⊢ Orthonormal ℝ fun p => J (Sum.elim φ u p)
  · classical
    rw [orthonormal_iff_ite] at *
    --> o : ∀ (i j : P), ⟪J (φ i), J (φ j)⟫ = if i = j then 1 else 0
    --> ⊢ ∀ (i j : P ⊕ Fin (Module.finrank ℝ ↥(Uᗮ ⊓ W))), ⟪J (Sum.elim φ u i), J (Sum.elim φ u j)⟫ = if i = j then 1 else 0
    rintro (p|i) (q|j)
    --> p q : P
    --> ⊢ ⟪J (Sum.elim φ u (Sum.inl p)), J (Sum.elim φ u (Sum.inl q))⟫ = if Sum.inl p = Sum.inl q then 1 else 0
    · simpa using o p q
    --> p : P;  j : Fin (Module.finrank ℝ ↥(Uᗮ ⊓ W))
    --> ⊢ ⟪J (Sum.elim φ u (Sum.inl p)), J (Sum.elim φ u (Sum.inr j))⟫ = if Sum.inl p = Sum.inr j then 1 else 0
    · simp [hu,z]
    --> i : Fin (Module.finrank ℝ ↥(Uᗮ ⊓ W));  q : P
    --> ⊢ ⟪J (Sum.elim φ u (Sum.inr i)), J (Sum.elim φ u (Sum.inl q))⟫ = if Sum.inr i = Sum.inl q then 1 else 0
    · rw [real_inner_comm]; /-> ⊢ ⟪J (Sum.elim φ u (Sum.inl q)), J (Sum.elim φ u (Sum.inr i))⟫ = if Sum.inr i = Sum.inl q then 1 else 0 -/ simp [hu,z]
    --> i j : Fin (Module.finrank ℝ ↥(Uᗮ ⊓ W))
    --> ⊢ ⟪J (Sum.elim φ u (Sum.inr i)), J (Sum.elim φ u (Sum.inr j))⟫ = if Sum.inr i = Sum.inr j then 1 else 0
    · simpa [hu] using orthonormal_iff_ite.1 b.orthonormal i j
  --> f : V;  h : f ∈ s  ⊢ ∃ c, ∑ i, c i • Sum.elim φ u i = f
  · obtain ⟨x,a,k⟩:=Submodule.HasOrthogonalProjection.exists_orthogonal (K:=U) (J f)
    --> x : H;  a : x ∈ U;  k : J f - x ∈ Uᗮ
    obtain ⟨c,e⟩:=(Submodule.mem_span_range_iff_exists_fun ℝ).1 a
    --> c : P → ℝ;  e : ∑ i, c i • J (φ i) = x
    let y:↥(Uᗮ⊓W):=⟨J f-x,k,W.sub_mem (Submodule.mem_sup_right ⟨f,Submodule.subset_span h,rfl⟩) (Submodule.mem_sup_left a)⟩
    refine ⟨Sum.elim c (b.repr y),inj ?_⟩
    --> ⊢ J (∑ i, Sum.elim c (b.repr y).ofLp i • Sum.elim φ u i) = J f
    have:=congr($(b.sum_repr y).1); push_cast at this
    --> this : ∑ x, (b.repr y).ofLp x • ↑(b x) = ↑y
    simp [hu,e,this]; /-> ⊢ x + ↑y = J f -/ simp [y]
end
section
section
variable {X:Type} [AddCommGroup X] [Module ℝ X]
def IsQ (Q:X→ℝ):Prop := ∃ B:X→ₗ[ℝ]X→ₗ[ℝ]ℝ,∀ x,Q x=B x x
variable {f g:X→ℝ}
lemma IsQ.sub (a:IsQ f) (b:IsQ g):IsQ fun x=>f x-g x := let ⟨A,a⟩:=a; let ⟨B,b⟩:=b; ⟨A-B,by simp [a,b]⟩
lemma IsQ.sum {ι:Type} [Fintype ι] {f:ι→X→ℝ} (h:∀ i,IsQ (f i)):IsQ fun x=>∑ i,f i x := by choose B h using h; /-> B : ι → X →ₗ[ℝ] X →ₗ[ℝ] ℝ;  h : ∀ (i : ι) (x : X), f i x = ((B i) x) x -/ exact ⟨∑ i,B i,by simp [h]⟩
lemma IsQ.mul (c:ℝ) (a:IsLinearMap ℝ f) (b:IsLinearMap ℝ g):IsQ fun x=>c*(f x*g x) := ⟨c•(a.mk' _).smulRight (b.mk' _),by simp⟩
def Sq (Q:X→ℝ):Prop := ∃ (m:ℕ) (l:Fin m→X→ₗ[ℝ]ℝ),∀ x,Q x=∑ t,l t x^2
lemma IsQ.sq [FiniteDimensional ℝ X] (a:IsQ f) (p:∀ x,0≤f x):Sq f := by
  obtain ⟨B,h⟩:=a
  --> B : X →ₗ[ℝ] X →ₗ[ℝ] ℝ;  h : ∀ (x : X), f x = (B x) x
  obtain ⟨w,⟨e⟩⟩:=QuadraticForm.equivalent_weightedSumSquares (LinearMap.BilinMap.toQuadraticMap B)
  --> w : Fin (Module.finrank ℝ X) → ℝ
  --> e : (LinearMap.BilinMap.toQuadraticMap B).IsometryEquiv (QuadraticMap.weightedSumSquares ℝ w)
  have k x:f x=∑ i,w i*(e x i*e x i):=by simpa [h,-QuadraticMap.IsometryEquiv.map_app] using (e.map_app x).symm
  have q i:0≤w i:=by simpa [k,Pi.single_apply] using p (e.symm (Pi.single i 1))
  exact ⟨_,fun i=>√(w i)•(LinearMap.proj i∘ₗe.toLinearEquiv.toLinearMap),fun x=>by simp [k,mul_pow,Real.sq_sqrt (q _),←pow_two]⟩
end
abbrev T2 (ι:Type) := ι→ι→ℝ
abbrev T4 (ι:Type) := ι→ι→ι→ι→ℝ
macro "sd" loc:(Lean.Parser.Tactic.location)? : tactic => `(tactic| simp only [mul_add,add_mul,mul_sub,sub_mul,Finset.sum_add_distrib,Finset.sum_sub_distrib] $[$loc]?)
section
variable {ι P O:Type} [Fintype ι] [Fintype P] [Fintype O] [DecidableEq P] [DecidableEq O]
def fl (c:T4 ι):T4 ι := fun i j k l=>c k l i j
def tr (y:T2 ι):T2 ι := fun p r=>y r p
def AS (c:T4 ι):Prop := (∀ i j k l,c j i k l= -c i j k l) ∧ ∀ i j k l,c i j l k= -c i j k l
lemma AS.fl {c:T4 ι} (h:AS c):AS (fl c) := ⟨fun _ _ _ _=>h.2 ..,fun _ _ _ _=>h.1 ..⟩
def D2 (a b:T2 ι):ℝ := ∑ p,∑ q,a p q*b p q
def D4 (a b:T4 ι):ℝ := ∑ p,∑ q,∑ r,∑ s,a p q r s*b p q r s
def F2 (F:T2 ι) (x:ι→ℝ):ℝ := ∑ p,∑ q,F p q*(x p*x q)
def F4 (V:T4 ι) (y:T2 ι):ℝ := ∑ p,∑ r,∑ q,∑ s,V p r q s*(y p r*y q s)
lemma D4c (a b:T4 ι):D4 a b=D4 b a := by simp only [D4,mul_comm]
lemma D4f (a b:T4 ι):D4 (fl a) (fl b)=D4 a b := by unfold D4 fl; /-> ⊢ ∑ p, ∑ q, ∑ r, ∑ s, a r s p q * b r s p q = ∑ p, ∑ q, ∑ r, ∑ s, a p q r s * b p q r s -/ sp 2 2 0 0
lemma D4p (a:T4 ι):0≤D4 a a := by simp only [D4,←sq]; /-> ⊢ 0 ≤ ∑ x, ∑ x_1, ∑ x_2, ∑ x_3, a x x_1 x_2 x_3 ^ 2 -/ positivity
lemma D4a (a b c:T4 ι):D4 a (b+c)=D4 a b+D4 a c := by simp only [D4,Pi.add_apply]; /-> ⊢ ∑ x, ∑ x_1, ∑ x_2, ∑ x_3, a x x_1 x_2 x_3 * (b x x_1 x_2 x_3 + c x x_1 x_2 x_3) = ∑ p, ∑ q, ∑ r, ∑ s, a p q r s * b p q r s + ∑ p, ∑ q, ∑ r, ∑ s, a p q r s * c p q r s -/ sd
lemma D4s (a b:T4 ι) (t:ℝ):D4 a (t•b)=t*D4 a b := by simp only [D4,Pi.smul_apply,smul_eq_mul]; sx; /-> ⊢ ∑ x, ∑ x_1, ∑ x_2, ∑ x_3, a x x_1 x_2 x_3 * (t * b x x_1 x_2 x_3) = ∑ x, ∑ x_1, ∑ x_2, ∑ i, t * (a x x_1 x_2 i * b x x_1 x_2 i) -/ sp 0 0 0 0
lemma D4l (a b c:T4 ι) (t:ℝ):D4 (b+t•c) a=D4 b a+t*D4 c a := by simp only [D4c _ a,D4a,D4s]
lemma D4ar (a b c:T4 ι):D4 (fun i j k l=>b i j k l+c i j k l) a=D4 b a+D4 c a := by simp only [D4]; /-> ⊢ ∑ x, ∑ x_1, ∑ x_2, ∑ x_3, (b x x_1 x_2 x_3 + c x x_1 x_2 x_3) * a x x_1 x_2 x_3 = ∑ p, ∑ q, ∑ r, ∑ s, b p q r s * a p q r s + ∑ p, ∑ q, ∑ r, ∑ s, c p q r s * a p q r s -/ sd
lemma D2a (a b c:T2 ι):D2 a (b+c)=D2 a b+D2 a c := by simp only [D2,Pi.add_apply]; sd
def as4 (h:T4 ι):T4 ι := fun i j k l=>h i j k l-h j i k l-h i j l k+h j i l k
lemma AS4 (h:T4 ι):AS (as4 h) := by constructor <;> intros <;> unfold as4 <;> ring
lemma AS.dot {c:T4 ι} (a:AS c) (h):D4 (as4 h) c=4*D4 h c := by
  have x (h:T4 ι):D4 (fun i j k l=>h j i k l) c= -D4 h c:=by simp only [D4,←sum_neg_distrib]; sp 1 0 0 0; rw [a.1]; /-> x✝⁷ : ι;  x✝⁶ : x✝⁷ ∈ univ;  x✝⁵ : ι;  x✝⁴ : x✝⁵ ∈ univ;  x✝³ : ι;  x✝² : x✝³ ∈ univ;  x✝¹ : ι;  x✝ : x✝¹ ∈ univ  ⊢ h x✝⁷ x✝⁵ x✝³ x✝¹ * -c x✝⁷ x✝⁵ x✝³ x✝¹ = -(h x✝⁷ x✝⁵ x✝³ x✝¹ * c x✝⁷ x✝⁵ x✝³ x✝¹) -/ ring
  have y (h:T4 ι):D4 (fun i j k l=>h i j l k) c= -D4 h c:=by simp only [D4,←sum_neg_distrib]; sp 0 0 1 0; rw [a.2]; ring
  have u:=x h; have v:=y h; have w:=x fun i j k l=>h i j l k
  --> u : D4 (fun i j k l => h j i k l) c = -D4 h c;  v : D4 (fun i j k l => h i j l k) c = -D4 h c
  --> w : D4 (fun i j k l => h j i l k) c = -D4 (fun i j k l => h i j l k) c
  simp only [D4,as4] at u v w ⊢; sd; linarith
lemma bud1 (Φ:P→ι→ℝ) (n:∑ j,∑ l,Φ j l^2≤1) (T:P→ι→ι→ℝ) (a:∀ j r l,T j l r= -T j r l):2*∑ r,(∑ j,∑ l,Φ j l*T j r l)^2≤∑ j,∑ r,∑ l,T j r l^2 := by
  let Y r:=∑ j,∑ l,Φ j l*T j r l
  have h:∑ j,∑ r,∑ l,(2*(Φ j l*T j r l*Y r)+2*(Φ j r*T j l r*Y l)+2*(Φ j l*Y l*(Φ j r*Y r)))≤∑ j,∑ r,∑ l,(T j r l^2+Φ j l^2*Y r^2+Φ j r^2*Y l^2):=by
    refine sum_le_sum fun j _=>sum_le_sum fun r _=>sum_le_sum fun l _=>?_
    --> j : P;  x✝² : j ∈ univ;  r : ι;  x✝¹ : r ∈ univ;  l : ι;  x✝ : l ∈ univ
    --> ⊢ … + 2 * (Φ j l * Y l * (Φ j r * Y r)) ≤ T j r l ^ 2 + Φ j l ^ 2 * Y r ^ 2 + Φ j r ^ 2 * Y l ^ 2
    rw [a j r l]; /-> ⊢ 2 * (Φ j l * T j r l * Y r) + 2 * (Φ j r * -T j r l * Y l) + 2 * (Φ j l * Y l * (Φ j r * Y r)) ≤ … -/ nlinarith [sq_nonneg (T j r l-Φ j l*Y r+Φ j r*Y l)]
  have u:∑ j,∑ r,∑ l,Φ j l*T j r l*Y r=∑ r,Y r^2:=by sp 1; simp only [←sum_mul,sq]; /-> x✝¹ : ι;  x✝ : x✝¹ ∈ univ  ⊢ (∑ i, ∑ i_1, Φ i i_1 * T i x✝¹ i_1) * Y x✝¹ = Y x✝¹ * Y x✝¹ -/ rfl
  have v:∑ j,∑ r,∑ l,Φ j r*T j l r*Y l=∑ r,Y r^2:=by rw [←u]; /-> ⊢ ∑ j, ∑ r, ∑ l, Φ j r * T j l r * Y l = ∑ j, ∑ r, ∑ l, Φ j l * T j r l * Y r -/ sp 0 1 0
  simp only [sum_add_distrib,←mul_sum (a:=(2:ℝ))] at h; rw [u,v] at h
  --> h : 2 * ∑ r, Y r ^ 2 + 2 * ∑ r, Y r ^ 2 + 2 * ∑ i, ∑ i_1, ∑ i_2, Φ i i_2 * Y i_2 * (Φ i i_1 * Y i_1) ≤ ∑ x, ∑ x_1, ∑ x_2, T x x_1 x_2 ^ 2 + ∑ x, ∑ x_1, ∑ x_2, Φ x x_2 ^ 2 * Y x_1 ^ 2 + ∑ x, ∑ x_1, ∑ x_2, Φ x x_1 ^ 2 * Y x_2 ^ 2
  simp only [←mul_sum,←sum_mul,←sq] at h
  --> h : 2 * ∑ r, Y r ^ 2 + 2 * ∑ r, Y r ^ 2 + 2 * ∑ x, (∑ i, Φ x i * Y i) ^ 2 ≤ ∑ x, ∑ x_1, ∑ x_2, T x x_1 x_2 ^ 2 + (∑ i, ∑ i_1, Φ i i_1 ^ 2) * ∑ r, Y r ^ 2 + (∑ i, ∑ i_1, Φ i i_1 ^ 2) * ∑ r, Y r ^ 2
  have:0≤∑ j,(∑ l,Φ j l*Y l)^2:=by positivity
  have:=mul_le_mul_of_nonneg_right n (by positivity:0≤∑ r,Y r^2)
  --> this : (∑ j, ∑ l, Φ j l ^ 2) * ∑ r, Y r ^ 2 ≤ 1 * ∑ r, Y r ^ 2
  change 2*∑ r,Y r^2≤_; /-> ⊢ 2 * ∑ r, Y r ^ 2 ≤ ∑ j, ∑ r, ∑ l, T j r l ^ 2 -/ linarith
open Sum
lemma sle (f:P⊕O→ℝ) (h:∀ i,0≤f i):∑ p,f (inl p)≤∑ i,f i := by simpa using sum_nonneg fun i _=>h (inr i)
structure Spec (Φ:ℕ→T2 P) (o:P):Prop where
  s:∀ k<2,∀ j l,Φ k j l=Φ k l j
  n:∀ k<2,∑ j,∑ l,Φ k j l^2≤1
  z:∀ k<2,∀ j l,¬(j=o↔k=0)→Φ k j l=0
variable {Φ:ℕ→T2 P} {o:P}
lemma Spec.cut (h:Spec Φ o) (k) (K:k<2) (j l) (x:ℝ):Φ k j l*(if (j=o↔k=0) then x else 0)=Φ k j l*x := by split_ifs with c; rfl; /-> c : ¬(j = o ↔ k = 0)  ⊢ Φ k j l * 0 = Φ k j l * x -/ simp [h.z k K j l c]
lemma Spec.b (h:Spec Φ o) (d:ℕ→ℝ) (p:∀ k,0≤d k) (T:P→T2 (P⊕O)) (a:∀ j r l,T j l r= -T j r l):∑ k∈range 2,d k*(2*∑ r,(∑ j,∑ l,Φ k j l*T j r (inl l))^2)≤∑ j,(if j=o then d 0 else d 1)*∑ r,∑ l,T j r l^2 := by
  have u k (K:k<2):2*∑ r,(∑ j,∑ l,Φ k j l*T j r (inl l))^2≤_:=le_trans (by simp only [Fintype.sum_sum_type,elim_inl,elim_inr,h.cut k K,zero_mul,sum_const_zero,add_zero,le_refl]) (bud1 (fun j=>Sum.elim (Φ k j) fun _=>0) (by simpa using h.n k K) (fun j r l=>if (j=o↔k=0) then T j r l else 0) fun j r l=>by rw [a]; /-> k : ℕ;  K : k < 2;  j : P;  r l : P ⊕ O  ⊢ (if j = o ↔ k = 0 then -T j r l else 0) = -if j = o ↔ k = 0 then T j r l else 0 -/ split_ifs <;> simp)
  --> u : ∀ k < 2, 2 * ∑ r, (∑ j, ∑ l, Φ k j l * T j r (inl l)) ^ 2 ≤ ∑ j, ∑ r, ∑ l, (if j = o ↔ k = 0 then T j r l else 0) ^ 2
  refine (sum_le_sum fun k K=>mul_le_mul_of_nonneg_left (u k (mem_range.1 K)) (p k)).trans (le_of_eq ?_)
  --> ⊢ ∑ i ∈ range 2, d i * ∑ j, ∑ r, ∑ l, (if j = o ↔ i = 0 then T j r l else 0) ^ 2 = …
  sx; sp 1; /-> x✝ : x✝¹ ∈ univ  ⊢ ∑ x ∈ range 2, ∑ x_1, ∑ i, d x * (if x✝¹ = o ↔ x = 0 then T x✝¹ x_1 i else 0) ^ 2 = ∑ x, ∑ i, (if x✝¹ = o then d 0 else d 1) * T x✝¹ x i ^ 2 -/ split_ifs with c <;> simp [c,sum_range_succ]
lemma Spec.c (h:Spec Φ o) (T:T2 P):∑ k∈range 2,(∑ j,∑ l,Φ k j l*T j l)^2≤∑ j,∑ l,T j l^2 := by
  have u k (K:k<2):(∑ j,∑ l,Φ k j l*T j l)^2≤∑ j,∑ l,(if (j=o↔k=0) then T j l else 0)^2:=by
    have:=sum_mul_sq_le_sq_mul_sq univ (fun p:P×P=>Φ k p.1 p.2) fun p=>if (p.1=o↔k=0) then T p.1 p.2 else 0
    --> this : (∑ i, Φ k i.1 i.2 * if i.1 = o ↔ k = 0 then T i.1 i.2 else 0) ^ 2 ≤ (∑ i, Φ k i.1 i.2 ^ 2) * ∑ i, (if i.1 = o ↔ k = 0 then T i.1 i.2 else 0) ^ 2
    simp only [Fintype.sum_prod_type,h.cut k K] at this
    --> this : (∑ x, ∑ x_1, Φ k x x_1 * T x x_1) ^ 2 ≤ (∑ x, ∑ x_1, Φ k x x_1 ^ 2) * ∑ x, ∑ x_1, (if x = o ↔ k = 0 then T x x_1 else 0) ^ 2
    exact this.trans (mul_le_of_le_one_left (by positivity) (h.n k K))
  refine (sum_le_sum fun k K=>u k (mem_range.1 K)).trans (le_of_eq ?_)
  --> ⊢ ∑ i ∈ range 2, ∑ j, ∑ l, (if j = o ↔ i = 0 then T j l else 0) ^ 2 = ∑ j, ∑ l, T j l ^ 2
  sp 1 1; simp only [sum_range_succ]; /-> x✝² : x✝³ ∈ univ;  x✝ : x✝¹ ∈ univ  ⊢ ∑ x ∈ range 0, (if x✝³ = o ↔ x = 0 then T x✝³ x✝¹ else 0) ^ 2 + (if x✝³ = o ↔ True then T x✝³ x✝¹ else 0) ^ 2 + (if x✝³ = o ↔ 1 = 0 then T x✝³ x✝¹ else 0) ^ 2 = T x✝³ x✝¹ ^ 2 -/ split_ifs <;> simp_all
def r2' (y:T2 (P⊕O)):T2 P := fun p r=>y (inl p) (inl r)
def r4 (c:T4 (P⊕O)):T4 P := fun i j k l=>c (inl i) (inl j) (inl k) (inl l)
def yy (Φ:T2 P) (c:T4 (P⊕O)):T2 (P⊕O) := fun p r=>∑ j,∑ l,Φ j l*c p (inl j) r (inl l)
def hE (a:(ι→ℝ)→ℝ) (w:T2 ι→ℝ) (c:T4 ι):ℝ := 2*∑ j,∑ k,∑ l,a (c · j k l)+∑ k,∑ l,w (c · · k l)+2*∑ j,∑ l,w (c · j · l)
def hP (a:(P⊕O→ℝ)→ℝ) (w:T2 (P⊕O)→ℝ) (d:ℝ) (y:T2 (P⊕O)):ℝ := ∑ r,a (y · r)+w y/2+d*∑ p,∑ r,y (inr p) r^2
def pen (d:P→ℝ) (c:T4 (P⊕O)):ℝ := ∑ p,∑ j,d j*∑ k,∑ l,c (inr p) (inl j) k l^2
lemma Spec.budget (h:Spec Φ o) (d:ℕ→ℝ) (p:∀ k,0≤d k) {a w} (A:Sq a) (W:Sq w) {c:T4 (P⊕O)} (s:AS c):
  4*∑ k∈range 2,hP a w (d k) (yy (Φ k) c)≤hE a w c+2*pen (fun j=>if j=o then d 0 else d 1) c := by
  obtain ⟨m,L,A⟩:=A; obtain ⟨n,K,W⟩:=W
  --> m : ℕ;  L : Fin m → (P ⊕ O → ℝ) →ₗ[ℝ] ℝ;  A : ∀ (x : P ⊕ O → ℝ), a x = ∑ t, (L t) x ^ 2;  n : ℕ
  --> K : Fin n → T2 (P ⊕ O) →ₗ[ℝ] ℝ;  W : ∀ (x : T2 (P ⊕ O)), w x = ∑ t, (K t) x ^ 2
  have x:2*∑ k∈range 2,∑ r,a (yy (Φ k) c · r)≤∑ j,∑ k,∑ l,a (c · j k l):=by
    have e k r:(yy (Φ k) c · r)=∑ j,∑ l,Φ k j l•(c · (inl j) r (inl l)):=by ext; /-> ⊢ yy (Φ k) c x✝ r = (∑ j, ∑ l, Φ k j l • fun x => c x (inl j) r (inl l)) x✝ -/ simp [yy]
    simp only [A,e,map_sum,map_smul,smul_eq_mul]; refine le_trans ?_ (sle _ fun _=>by positivity)
    --> ⊢ 2 * ∑ x ∈ range 2, ∑ x_1, ∑ x_2, (∑ x_3, ∑ x_4, Φ x x_3 x_4 * (L x_2) fun x => c x (inl x_3) x_1 (inl x_4)) ^ 2 ≤ ∑ p, ∑ x, ∑ x_1, ∑ t, ((L t) fun x_2 => c x_2 (inl p) x x_1) ^ 2
    have:=sum_le_sum fun t (_:t∈univ)=>h.b (fun _=>1) (by simp) (fun j r l=>L t (c · (inl j) r l)) fun j r l=>by rw [←map_neg]; congr 1; ext; /-> t : Fin m;  x✝¹ : t ∈ univ;  j : P;  r l x✝ : P ⊕ O  ⊢ c x✝ (inl j) l r = (-fun x => c x (inl j) r l) x✝ -/ apply s.2
    --> this : ∑ i, ∑ k ∈ range 2, 1 * (2 * ∑ r, (∑ j, ∑ l, Φ k j l * (L i) fun x => c x (inl j) r (inl l)) ^ 2) ≤ ∑ i, ∑ j, (if j = o then 1 else 1) * ∑ r, ∑ l, ((L i) fun x => c x (inl j) r l) ^ 2
    simp only [ite_self,one_mul] at this
    --> this : ∑ x, ∑ x_1 ∈ range 2, 2 * ∑ r, (∑ j, ∑ l, Φ x_1 j l * (L x) fun x => c x (inl j) r (inl l)) ^ 2 ≤ ∑ x, ∑ x_1, ∑ r, ∑ l, ((L x) fun x => c x (inl x_1) r l) ^ 2
    refine (le_of_eq ?_).trans (this.trans (le_of_eq ?_))
    --> ⊢ … = ∑ x, ∑ x_1 ∈ range 2, 2 * ∑ r, (∑ j, ∑ l, Φ x_1 j l * (L x) fun x => c x (inl j) r (inl l)) ^ 2
    · sx; /-> ⊢ ∑ x ∈ range 2, ∑ x_1, ∑ i, 2 * (∑ x_2, ∑ x_3, Φ x x_2 x_3 * (L i) fun x => c x (inl x_2) x_1 (inl x_3)) ^ 2 = ∑ x, ∑ x_1 ∈ range 2, ∑ i, 2 * (∑ j, ∑ l, Φ x_1 j l * (L x) fun x => c x (inl j) i (inl l)) ^ 2 -/ sp 2 0 0
    --> ⊢ ∑ x, ∑ x_1, ∑ r, ∑ l, ((L x) fun x => c x (inl x_1) r l) ^ 2 = …
    · sp 1 1 1 0
  have y:∑ k∈range 2,w (yy (Φ k) c)≤∑ j,∑ l,w (c · j · l):=by
    have e k:yy (Φ k) c=∑ j,∑ l,Φ k j l•(c · (inl j) · (inl l)):=by ext; /-> x✝¹ x✝ : P ⊕ O  ⊢ yy (Φ k) c x✝¹ x✝ = (∑ j, ∑ l, Φ k j l • fun x1 x2 => c x1 (inl j) x2 (inl l)) x✝¹ x✝ -/ simp [yy]
    simp only [W,e,map_sum,map_smul,smul_eq_mul]; refine le_trans ?_ (sle _ fun _=>by positivity)
    --> ⊢ ∑ x ∈ range 2, ∑ x_1, (∑ x_2, ∑ x_3, Φ x x_2 x_3 * (K x_1) fun x1 x2 => c x1 (inl x_2) x2 (inl x_3)) ^ 2 ≤ ∑ p, ∑ x, ∑ t, ((K t) fun x1 x2 => c x1 (inl p) x2 x) ^ 2
    refine le_trans ?_ (sum_le_sum fun j _=>sle (fun l=>∑ t,K t (c · (inl j) · l)^2) fun _=>by positivity)
    --> ⊢ … ≤ ∑ i, ∑ p, ∑ t, ((K t) fun x1 x2 => c x1 (inl i) x2 (inl p)) ^ 2
    rw [sum_comm,sc2]; /-> ⊢ ∑ y, ∑ x ∈ range 2, (∑ x_1, ∑ x_2, Φ x x_1 x_2 * (K y) fun x1 x2 => c x1 (inl x_1) x2 (inl x_2)) ^ 2 ≤ ∑ c_1, ∑ a, ∑ b, ((K c_1) fun x1 x2 => c x1 (inl a) x2 (inl b)) ^ 2 -/ exact sum_le_sum fun t _=>h.c _
  have z:2*∑ k∈range 2,d k*∑ p,∑ r,yy (Φ k) c (inr p) r^2≤pen (fun j=>if j=o then d 0 else d 1) c:=
    le_trans (le_of_eq (by unfold yy; sx; sp 1 0 0)) (sum_le_sum fun i _=>h.b d p (fun j=>c (inr i) (inl j)) fun _ _ _=>s.2 ..)
  have:0≤∑ k,∑ l,w (c · · k l):=by simp only [W]; /-> ⊢ 0 ≤ ∑ x, ∑ x_1, ∑ t, ((K t) fun x1 x2 => c x1 x2 x x_1) ^ 2 -/ positivity
  simp only [hP,hE,sum_add_distrib,←sum_div]; /-> ⊢ 4 * ((∑ x ∈ range 2, ∑ r, a fun x_1 => yy (Φ x) c x_1 r) + (∑ i ∈ range 2, w (yy (Φ i) c)) / 2 + ∑ x ∈ range 2, d x * ∑ p, ∑ r, yy (Φ x) c (inr p) r ^ 2) ≤ (((2 * ∑ j, ∑ k, ∑ l, a fun x => c x j k l) + ∑ k, ∑ l, w fun x1 x2 => c x1 x2 k l) + 2 * ∑ j, ∑ l, w fun x1 x2 => c x1 j x2 l) + … -/ linarith
def Lh (F:T2 P) (V:T4 P) (e:ℝ) (d:P→ℝ) (c:T4 (P⊕O)):ℝ := hE (fun x=>F2 F fun p=>x (inl p)) (fun y=>F4 V (r2' y)) c+e/2*D4 c c-2*pen d c
def Hop (F:T2 P) (V:T4 P) (e:ℝ) (t:T4 P):T4 P := fun i j k l=>2*∑ a,F i a*t a j k l+∑ a,∑ b,t a b k l*V i j a b+2*∑ a,∑ b,t a j b l*V i k a b+e/2*t i j k l
def ex4 (t:T4 P):T4 (P⊕O)
| inl i,inl j,inl k,inl l=>t i j k l
| _,_,_,_=>0
variable {F:T2 P} {V:T4 P} {e:ℝ}
lemma Lexp (f:∀ p q,F p q=F q p) (v:∀ p r q s,V p r q s=V q s p r) (d) (z:T4 (P⊕O)) (t:T4 P) (a:ℝ):Lh F V e d (z+a•ex4 t)=Lh F V e d z+2*a*D4 (r4 z) (Hop F V e t)+a^2*D4 t (Hop F V e t) := by
  have x (c:T4 P):D4 c (Hop F V e c)=hE (F2 F) (F4 V) c+e/2*D4 c c:=by
    simp only [D4,Hop,hE,F2,F4]; sd; sx; refine congrArg₂ _ (congrArg₂ _ (congrArg₂ _ ?_ ?_) ?_) ?_
    --> ⊢ ∑ x, ∑ x_1, ∑ x_2, ∑ x_3, ∑ i, c x x_1 x_2 x_3 * (2 * (F x i * c i x_1 x_2 x_3)) = ∑ x, ∑ x_1, ∑ x_2, ∑ x_3, ∑ i, 2 * (F x_3 i * (c x_3 x x_1 x_2 * c i x x_1 x_2))
    · sp 1 1 1 0 0
    --> ⊢ ∑ x, ∑ x_1, ∑ x_2, ∑ x_3, ∑ x_4, ∑ i, c x x_1 x_2 x_3 * (c x_4 i x_2 x_3 * V x x_1 x_4 i) = ∑ x, ∑ l, ∑ x_1, ∑ x_2, ∑ x_3, ∑ x_4, V x_1 x_2 x_3 x_4 * (c x_1 x_2 x l * c x_3 x_4 x l)
    · sp 2 2 0 0 0 0
    --> ⊢ ∑ x, ∑ x_1, ∑ x_2, ∑ x_3, ∑ x_4, ∑ i, c x x_1 x_2 x_3 * (2 * (c x_4 x_1 i x_3 * V x x_2 x_4 i)) = ∑ x, ∑ x_1, ∑ x_2, ∑ x_3, ∑ x_4, ∑ i, 2 * (V x_2 x_3 x_4 i * (c x_2 x x_3 x_1 * c x_4 x i x_1))
    · sp 1 2 0 0 0 0
    --> ⊢ ∑ x, ∑ x_1, ∑ x_2, ∑ x_3, c x x_1 x_2 x_3 * (e / 2 * c x x_1 x_2 x_3) = ∑ x, ∑ x_1, ∑ x_2, ∑ i, e / 2 * (c x x_1 x_2 i * c x x_1 x_2 i)
    · sp 0 0 0 0
  have y (c:T4 P):D4 t (Hop F V e c)=D4 c (Hop F V e t):=by
    simp only [D4,Hop]; sd; sx; refine congrArg₂ _ (congrArg₂ _ (congrArg₂ _ ?_ ?_) ?_) ?_
    --> ⊢ ∑ x, ∑ x_1, ∑ x_2, ∑ x_3, ∑ i, t x x_1 x_2 x_3 * (2 * (F x i * c i x_1 x_2 x_3)) = ∑ x, ∑ x_1, ∑ x_2, ∑ x_3, ∑ i, c x x_1 x_2 x_3 * (2 * (F x i * t i x_1 x_2 x_3))
    · sp 4 1 1 1 0; rw [f]; /-> x✝⁹ : P;  x✝⁸ : x✝⁹ ∈ univ;  x✝⁷ : P;  x✝⁶ : x✝⁷ ∈ univ;  x✝⁵ : P;  x✝⁴ : x✝⁵ ∈ univ;  x✝³ : P;  x✝² : x✝³ ∈ univ;  x✝¹ : P;  x✝ : x✝¹ ∈ univ  ⊢ t x✝¹ x✝⁷ x✝⁵ x✝³ * (2 * (F x✝⁹ x✝¹ * c x✝⁹ x✝⁷ x✝⁵ x✝³)) = c x✝⁹ x✝⁷ x✝⁵ x✝³ * (2 * (F x✝⁹ x✝¹ * t x✝¹ x✝⁷ x✝⁵ x✝³)) -/ ring
    --> ⊢ ∑ x, ∑ x_1, ∑ x_2, ∑ x_3, ∑ x_4, ∑ i, t x x_1 x_2 x_3 * (c x_4 i x_2 x_3 * V x x_1 x_4 i) = ∑ x, ∑ x_1, ∑ x_2, ∑ x_3, ∑ x_4, ∑ i, c x x_1 x_2 x_3 * (t x_4 i x_2 x_3 * V x x_1 x_4 i)
    · sp 4 4 2 2 0 0; rw [v]; /-> x✝¹¹ : P;  x✝¹⁰ : x✝¹¹ ∈ univ;  x✝⁹ : P;  x✝⁸ : x✝⁹ ∈ univ;  x✝⁷ : P;  x✝⁶ : x✝⁷ ∈ univ;  x✝⁵ : P;  x✝⁴ : x✝⁵ ∈ univ;  x✝³ : P;  x✝² : x✝³ ∈ univ;  x✝¹ : P;  x✝ : x✝¹ ∈ univ  ⊢ t x✝³ x✝¹ x✝⁷ x✝⁵ * (c x✝¹¹ x✝⁹ x✝⁷ x✝⁵ * V x✝¹¹ x✝⁹ x✝³ x✝¹) = c x✝¹¹ x✝⁹ x✝⁷ x✝⁵ * (t x✝³ x✝¹ x✝⁷ x✝⁵ * V x✝¹¹ x✝⁹ x✝³ x✝¹) -/ ring
    --> ⊢ ∑ x, ∑ x_1, ∑ x_2, ∑ x_3, ∑ x_4, ∑ i, t x x_1 x_2 x_3 * (2 * (c x_4 x_1 i x_3 * V x x_2 x_4 i)) = ∑ x, ∑ x_1, ∑ x_2, ∑ x_3, ∑ x_4, ∑ i, c x x_1 x_2 x_3 * (2 * (t x_4 x_1 i x_3 * V x x_2 x_4 i))
    · sp 4 1 3 2 0 0; rw [v]; /-> x✝¹¹ : P;  x✝¹⁰ : x✝¹¹ ∈ univ;  x✝⁹ : P;  x✝⁸ : x✝⁹ ∈ univ;  x✝⁷ : P;  x✝⁶ : x✝⁷ ∈ univ;  x✝⁵ : P;  x✝⁴ : x✝⁵ ∈ univ;  x✝³ : P;  x✝² : x✝³ ∈ univ;  x✝¹ : P;  x✝ : x✝¹ ∈ univ  ⊢ t x✝³ x✝⁹ x✝¹ x✝⁵ * (2 * (c x✝¹¹ x✝⁹ x✝⁷ x✝⁵ * V x✝¹¹ x✝⁷ x✝³ x✝¹)) = c x✝¹¹ x✝⁹ x✝⁷ x✝⁵ * (2 * (t x✝³ x✝⁹ x✝¹ x✝⁵ * V x✝¹¹ x✝⁷ x✝³ x✝¹)) -/ ring
    --> ⊢ ∑ x, ∑ x_1, ∑ x_2, ∑ x_3, t x x_1 x_2 x_3 * (e / 2 * c x x_1 x_2 x_3) = ∑ x, ∑ x_1, ∑ x_2, ∑ x_3, c x x_1 x_2 x_3 * (e / 2 * t x x_1 x_2 x_3)
    · sp 0 0 0 0
  have l (c:T4 P):Hop F V e (c+a•t)=Hop F V e c+a•Hop F V e t:=by
    ext; simp only [Hop,Pi.add_apply,Pi.smul_apply,smul_eq_mul]; sd; simp only [mul_assoc,mul_left_comm _ a,←mul_sum]; /-> x✝³ x✝² x✝¹ x✝ : P  ⊢ (long) -/ ring
  have k:Lh F V e d (z+a•ex4 t)-D4 (r4 z+a•t) (Hop F V e (r4 z+a•t))=Lh F V e d z-D4 (r4 z) (Hop F V e (r4 z)):=by
    rw [x,x]; unfold Lh hE pen D4 r2' r4; simp [ex4,sum_add_distrib]; ring
  simp only [l,D4l,D4a,D4s,y (r4 z)] at k; /-> k : Lh F V e d (z + a • ex4 t) - (D4 (r4 z) (Hop F V e (r4 z)) + a * D4 (r4 z) (Hop F V e t) + a * (D4 (r4 z) (Hop F V e t) + a * D4 t (Hop F V e t))) = … -/ linarith
lemma temple (f:∀ p q,F p q=F q p) (v:∀ p r q s,V p r q s=V q s p r) (d) (T:ℕ→T4 P) (ka:ℕ→ℝ) (kp:∀ k<2,0<ka k) (t H R:T4 P) (ta:AS t) (tf:fl t=t) (o u:P) (t0:t o u o u≠0) (γ:ℝ) (gp:0<γ)
  (hH:∀ i j k l,H i j k l=Hop F V e t i j k l+∑ g∈range 2,8*D4 (T g) t/ka g*T g i j k l) (hR:R=(1/4:ℝ)•(as4 H+as4 (fl H))) (hv:D4 R R≤γ*D4 t R)
  (gap:∀ z:T4 (P⊕O),AS z → r4 z o u o u=0→γ*D4 z z≤Lh F V e d z+Lh F V e d (fl z)) (c:T4 (P⊕O)) (s:AS c):
  0≤Lh F V e d c+Lh F V e d (fl c)+4*∑ g∈range 2,(D4 (T g) (r4 c)+D4 (T g) (r4 (fl c)))^2/ka g := by
  obtain ⟨a,z,rfl,s,z0⟩:∃ (a:ℝ) (z:T4 (P⊕O)),c=z+a•ex4 t ∧ AS z ∧ r4 z o u o u=0:=by
    refine ⟨r4 c o u o u/t o u o u,c-(r4 c o u o u/t o u o u)•ex4 t,by simp,?_,by simp [r4,ex4,t0]⟩
    --> ⊢ AS (c - (r4 c o u o u / t o u o u) • ex4 t)
    generalize r4 c o u o u/t o u o u=a
    --> a : ℝ  ⊢ AS (c - a • ex4 t)
    constructor <;> rintro (i|i) (j|j) (k|k) (l|l) <;> simp only [Pi.sub_apply,Pi.smul_apply,ex4,smul_eq_mul] <;> first | (rw [s.1]; try rw [ta.1]) <;> ring1 | (rw [s.2]; try rw [ta.2]) <;> ring1
  --> ⊢ 0 ≤ Lh F V e d (z + a • ex4 t) + Lh F V e d (fl (z + a • ex4 t)) + 4 * ∑ g ∈ range 2, (D4 (T g) (r4 (z + a • ex4 t)) + D4 (T g) (r4 (fl (z + a • ex4 t)))) ^ 2 / ka g
  have e1:fl (z+a•ex4 t)=fl z+a•ex4 t:=by
    conv_rhs => rw [←tf]
    --> ⊢ fl (z + a • ex4 t) = fl z + a • ex4 (fl t)
    ext (i|i) (j|j) (k|k) (l|l) <;> rfl
  have e2 (z:T4 (P⊕O)):r4 (z+a•ex4 t)=r4 z+a•t:=rfl
  have r x (h:AS x):D4 x R=D4 x H+D4 (fl x) H:=by
    rw [hR,D4s,D4a,D4c x,D4c x,h.dot,h.dot,D4c H,D4c (fl H),←D4f x (fl H)]; change _*(_+4*D4 _ H)=_; /-> ⊢ 1 / 4 * (4 * D4 x H + 4 * D4 (fl x) H) = D4 x H + D4 (fl x) H -/ ring
  have h:H=Hop F V e t+(8*D4 (T 0) t/ka 0)•T 0+(8*D4 (T 1) t/ka 1)•T 1:=by ext; /-> ⊢ H x✝³ x✝² x✝¹ x✝ = (… + (8 * D4 (T 1) t / ka 1) • T 1) x✝³ x✝² x✝¹ x✝ -/ simp [hH,sum_range_succ,add_assoc]
  have r1:=r t ta; have r2:D4 (r4 z) R=D4 (r4 z) H+D4 (r4 (fl z)) H:=r (r4 z) ⟨fun _ _ _ _=>s.1 ..,fun _ _ _ _=>s.2 ..⟩
  --> r1 : D4 t R = D4 t H + D4 (fl t) H
  have n:D4 (r4 z) (r4 z)≤D4 z z:=by
    simp only [D4,r4,←sq]; iterate 4 refine le_trans (sum_le_sum fun _ _=>?_) (sle _ fun _=>by positivity)
    --> x✝⁶ : x✝⁷ ∈ univ;  x✝⁴ : x✝⁵ ∈ univ;  x✝² : x✝³ ∈ univ;  x✝ : x✝¹ ∈ univ
    --> ⊢ z (inl x✝⁷) (inl x✝⁵) (inl x✝³) (inl x✝¹) ^ 2 ≤ z (inl x✝⁷) (inl x✝⁵) (inl x✝³) (inl x✝¹) ^ 2
    rfl
  have p:0≤γ*D4 z z+2*a*D4 (r4 z) R+a^2*D4 t R:=by
    have:=D4p (γ•r4 z+a•R); simp only [D4l,D4a,D4s,D4c (γ•r4 z),D4c R (r4 z)] at this
    --> this : 0 ≤ γ * (γ * D4 (r4 z) (r4 z) + a * D4 (r4 z) R) + a * (γ * D4 (r4 z) R + a * D4 R R)
    apply nonneg_of_mul_nonneg_right _ gp; /-> ⊢ 0 ≤ γ * (γ * D4 z z + 2 * a * D4 (r4 z) R + a ^ 2 * D4 t R) -/ nlinarith [mul_le_mul_of_nonneg_left n (sq_nonneg γ),mul_le_mul_of_nonneg_left hv (sq_nonneg a)]
  simp only [r1,r2,tf,h,D4a,D4s,D4c _ (T _)] at p
  simp only [e1,e2,Lexp f v,D4a,D4s,sum_range_succ,sum_range_zero]
  --> ⊢ 0 ≤ Lh F V e d z + 2 * a * D4 (r4 z) (Hop F V e t) + a ^ 2 * D4 t (Hop F V e t) + (Lh F V e d (fl z) + 2 * a * D4 (r4 (fl z)) (Hop F V e t) + a ^ 2 * D4 t (Hop F V e t)) + 4 * (0 + (D4 (T 0) (r4 z) + a * D4 (T 0) t + (D4 (T 0) (r4 (fl z)) + a * D4 (T 0) t)) ^ 2 / ka 0 + (D4 (T 1) (r4 z) + a * D4 (T 1) t + (D4 (T 1) (r4 (fl z)) + a * D4 (T 1) t)) ^ 2 / ka 1)
  have q g (k:g<2):=div_nonneg (sq_nonneg (D4 (T g) (r4 z)+D4 (T g) (r4 (fl z)))) (kp g k).le
  --> q : ∀ g < 2, 0 ≤ (D4 (T g) (r4 z) + D4 (T g) (r4 (fl z))) ^ 2 / ka g
  linear_combination p+gap z s z0+4*q 0 two_pos+4*q 1 one_lt_two
-- reduced density matrices
def dg1 (c:T4 (P⊕O)):T2 P := fun p q=>∑ j,∑ k,∑ l,c (inl p) j k l*c (inl q) j k l
def dA (c:T4 (P⊕O)):T4 P := fun p r q s=>∑ k,∑ l,c (inl p) (inl r) k l*c (inl q) (inl s) k l
def dB (c:T4 (P⊕O)):T4 P := fun p r q s=>∑ j,∑ l,c (inl p) j (inl r) l*c (inl q) j (inl s) l
def Sy {X:Type} [Add X] (f:T4 (P⊕O)→X) (c:T4 (P⊕O)):X := f c+f (fl c)
def pt (g:T2 P) (A:T4 P):T2 P := fun p q=>g p q-∑ r,A p r q r
def dI (p q:P):ℝ := if p=q then 1 else 0
def EE (c:T4 (P⊕O)) (p q:P):T4 (P⊕O) := fun i j k l=>(if i=inl p then c (inl q) j k l else 0)-if j=inl p then c (inl q) i k l else 0
variable {c:T4 (P⊕O)}
lemma EEd (p q) (x:T4 (P⊕O)) (h:∀ i j k l,x j i k l= -x i j k l):D4 (EE c p q) x=2*∑ j,∑ k,∑ l,c (inl q) j k l*x (inl p) j k l := by
  simp [-Fintype.sum_sum_type,D4,EE,sub_mul,h (inl p) _,sum_add_distrib]; /-> ⊢ ∑ x_1, ∑ x_2, ∑ x_3, c (inl q) x_1 x_2 x_3 * x (inl p) x_1 x_2 x_3 + ∑ x_1, ∑ x_2, ∑ x_3, c (inl q) x_1 x_2 x_3 * x (inl p) x_1 x_2 x_3 = … -/ ring
lemma EE1 (h:AS c) (p q r s):D4 (EE c p q) (EE c r s)=2*(dI p r*dg1 c q s+dA c q r p s) := by
  rw [EEd _ _ _ (by simp [EE])]; /-> ⊢ 2 * ∑ j, ∑ k, ∑ l, c (inl q) j k l * EE c r s (inl p) j k l = 2 * (dI p r * dg1 c q s + dA c q r p s) -/ simp [-Fintype.sum_sum_type,EE,mul_sub,dI,dg1,dA,h.1 (inl p) (inl s)]
lemma EE2 (h:AS c) (p q r s):D4 (EE c p q) (fl (EE (fl c) r s))=4*dB c q r p s := by
  rw [EEd _ _ _ fun i j k l=>by simp only [fl,EE,h.1 i j]; /-> i j k l : P ⊕ O  ⊢ ((if k = inl r then -c i j (inl s) l else 0) - if l = inl r then -c i j (inl s) k else 0) = -((if k = inl r then c i j (inl s) l else 0) - if l = inl r then c i j (inl s) k else 0) -/ split_ifs <;> ring]
  --> ⊢ 2 * ∑ j, ∑ k, ∑ l, c (inl q) j k l * fl (EE (fl c) r s) (inl p) j k l = 4 * dB c q r p s
  simp [-Fintype.sum_sum_type,EE,fl,mul_sub,dB,h.2 (inl q) _ (inl r) _,sum_add_distrib]; /-> ⊢ 2 * (∑ x, ∑ x_1, c (inl q) x (inl r) x_1 * c (inl p) x (inl s) x_1 + ∑ x, ∑ x_1, c (inl q) x (inl r) x_1 * c (inl p) x (inl s) x_1) = 4 * ∑ j, ∑ l, c (inl q) j (inl r) l * c (inl p) j (inl s) l -/ ring
lemma Gcon (h:AS c) (Z:T4 P) (z:T2 P) (z0 σ:ℝ) (s2:σ*σ=1) (p:∀ x t,0≤F4 Z x+2*t*D2 z x+z0*(t*t)):
  0≤D2 (fun p q=>∑ a,Z a p a q) (Sy dg1 c)+D4 (fun p r q s=>Z q p r s) (Sy dA c)+2*σ*D4 (fun p r q s=>Z q p r s) (Sy dB c)+2*D2 z (dg1 c+σ•dg1 (fl c))+z0/2*D4 c c := by
  let u p q:=EE c p q+σ•fl (EE (fl c) p q)
  have ff (a b:T4 (P⊕O)):D4 (fl a) b=D4 a (fl b):=D4f a (fl b)
  have a p q r s:D4 (u p q) (u r s)=2*(dI p r*Sy dg1 c q s)+2*Sy dA c q r p s+4*σ*Sy dB c q r p s:=by
    have:D4 (EE (fl c) p q) (fl (EE c r s))=_:=EE2 h.fl p q r s
    --> this : D4 (EE (fl c) p q) (fl (EE c r s)) = 4 * dB (fl c) q r p s
    simp only [u,D4l,D4a,D4s,D4f]; simp only [ff,EE1 h,EE1 h.fl,EE2 h,this,Sy,Pi.add_apply]; /-> ⊢ 2 * (dI p r * dg1 c q s + dA c q r p s) + σ * (4 * dB (fl c) q r p s) + σ * (4 * dB c q r p s + σ * (2 * (dI p r * dg1 (fl c) q s + dA (fl c) q r p s))) = 2 * (dI p r * (dg1 c q s + dg1 (fl c) q s)) + 2 * (dA c q r p s + dA (fl c) q r p s) + 4 * σ * (dB c q r p s + dB (fl c) q r p s) -/ grind
  have b p q:D4 (u p q) c=2*(dg1 c+σ•dg1 (fl c)) p q:=by
    simp only [u,D4l,ff,EEd _ _ _ h.1,EEd _ _ _ h.fl.1,Pi.add_apply,Pi.smul_apply,smul_eq_mul,dg1,mul_comm (c (inl q) _ _ _),mul_comm (fl c (inl q) _ _ _)]; /-> ⊢ 2 * ∑ x, ∑ x_1, ∑ x_2, c (inl p) x x_1 x_2 * c (inl q) x x_1 x_2 + σ * (2 * ∑ x, ∑ x_1, ∑ x_2, fl c (inl p) x x_1 x_2 * fl c (inl q) x x_1 x_2) = 2 * (∑ j, ∑ k, ∑ l, c (inl p) j k l * c (inl q) j k l + σ * ∑ j, ∑ k, ∑ l, fl c (inl p) j k l * fl c (inl q) j k l) -/ ring
  have k:0≤D4 Z (fun p q r s=>D4 (u p q) (u r s))+2*D2 z (fun p q=>D4 (u p q) c)+z0*D4 c c:=by
    refine le_of_le_of_eq (sum_nonneg' (s:=univ) fun i=>sum_nonneg' (s:=univ) fun j=>sum_nonneg' (s:=univ) fun k=>sum_nonneg' (s:=univ) fun l=>p (u · · i j k l) (c i j k l)) ?_
    --> ⊢ ∑ i, ∑ i_1, ∑ i_2, ∑ i_3, (((F4 Z fun x1 x2 => u x1 x2 i i_1 i_2 i_3) + 2 * c i i_1 i_2 i_3 * D2 z fun x1 x2 => u x1 x2 i i_1 i_2 i_3) + z0 * (c i i_1 i_2 i_3 * c i i_1 i_2 i_3)) = …
    simp only [sum_add_distrib,D4,D2,F4]; sx; refine congrArg₂ _ (congrArg₂ _ ?_ ?_) rfl
    --> ⊢ ∑ x, ∑ x_1, ∑ x_2, ∑ x_3, ∑ x_4, ∑ x_5, ∑ x_6, ∑ x_7, Z x_4 x_5 x_6 x_7 * (u x_4 x_5 x x_1 x_2 x_3 * u x_6 x_7 x x_1 x_2 x_3) = ∑ x, ∑ x_1, ∑ x_2, ∑ x_3, ∑ x_4, ∑ x_5, ∑ x_6, ∑ i, Z x x_1 x_2 x_3 * (u x x_1 x_4 x_5 x_6 i * u x_2 x_3 x_4 x_5 x_6 i)
    · sp 4 4 4 4 0 0 0 0
    --> ⊢ ∑ x, ∑ x_1, ∑ x_2, ∑ x_3, ∑ x_4, ∑ i, 2 * c x x_1 x_2 x_3 * (z x_4 i * u x_4 i x x_1 x_2 x_3) = ∑ x, ∑ x_1, ∑ x_2, ∑ x_3, ∑ x_4, ∑ i, 2 * (z x x_1 * (u x x_1 x_2 x_3 x_4 i * c x_2 x_3 x_4 i))
    · sp 4 4 0 0 0 0
  simp only [a,b] at k
  --> k : 0 ≤ ((D4 Z fun p q r s => 2 * (dI p r * Sy dg1 c q s) + 2 * Sy dA c q r p s + 4 * σ * Sy dB c q r p s) + 2 * D2 z fun p q => 2 * (dg1 c + σ • dg1 (fl c)) p q) + z0 * D4 c c
  have e (t:ℝ) (A:T4 P):D4 Z (fun p q r s=>t*A q r p s)=t*D4 (fun p r q s=>Z q p r s) A:=by unfold D4; sx; /-> ⊢ ∑ x, ∑ x_1, ∑ x_2, ∑ x_3, Z x x_1 x_2 x_3 * (t * A x_1 x_2 x x_3) = ∑ x, ∑ x_1, ∑ x_2, ∑ i, t * (Z x_2 x x_1 i * A x x_1 x_2 i) -/ sp 1 1 0 0
  have f (g:T2 P):D4 Z (fun p q r s=>2*(dI p r*g q s))=2*D2 (fun p q=>∑ a,Z a p a q) g:=by simp [D4,D2,dI]; sx; /-> ⊢ ∑ x, ∑ x_1, ∑ x_2, Z x x_1 x x_2 * (2 * g x_1 x_2) = ∑ x, ∑ x_1, ∑ i, 2 * (Z i x i x_1 * g x x_1) -/ sp 1 1 0
  have g (g:T2 P):D2 z (fun p q=>2*g p q)=2*D2 z g:=by unfold D2; sx; /-> ⊢ ∑ x, ∑ x_1, z x x_1 * (2 * g x x_1) = ∑ x, ∑ i, 2 * (z x i * g x i) -/ sp 0 0
  rw [D4c Z,D4ar,D4ar] at k; rw [D4c (fun p q r s=>2*(dI p r*Sy dg1 c q s)) Z,D4c (fun p q r s=>2*Sy dA c q r p s) Z,D4c (fun p q r s=>4*σ*Sy dB c q r p s) Z,f,e,e,g] at k; /-> k : 0 ≤ 2 * D2 (fun p q => ∑ a, Z a p a q) (Sy dg1 c) + 2 * D4 (fun p r q s => Z q p r s) (Sy dA c) + 4 * σ * D4 (fun p r q s => Z q p r s) (Sy dB c) + 2 * (2 * D2 z (dg1 c + σ • dg1 (fl c))) + z0 * D4 c c -/ linarith
lemma Dg (F) (c:T4 (P⊕O)):D2 F (dg1 c)=∑ j,∑ k,∑ l,F2 F fun p=>c (inl p) j k l := by unfold D2 dg1 F2; sx; /-> ⊢ ∑ x, ∑ x_1, ∑ x_2, ∑ x_3, ∑ i, F x x_1 * (c (inl x) x_2 x_3 i * c (inl x_1) x_2 x_3 i) = ∑ x, ∑ x_1, ∑ x_2, ∑ x_3, ∑ x_4, F x_3 x_4 * (c (inl x_3) x x_1 x_2 * c (inl x_4) x x_1 x_2) -/ sp 2 2 2 0 0
lemma Da (V) (c:T4 (P⊕O)):D4 V (dA c)=∑ k,∑ l,F4 V (r2' (c · · k l)) := by unfold D4 dA F4 r2'; sx; /-> ⊢ ∑ x, ∑ x_1, ∑ x_2, ∑ x_3, ∑ x_4, ∑ i, V x x_1 x_2 x_3 * (c (inl x) (inl x_1) x_4 i * c (inl x_2) (inl x_3) x_4 i) = ∑ x, ∑ x_1, ∑ x_2, ∑ x_3, ∑ x_4, ∑ x_5, V x_2 x_3 x_4 x_5 * (c (inl x_2) (inl x_3) x x_1 * c (inl x_4) (inl x_5) x x_1) -/ sp 4 4 0 0 0 0
lemma Db (V) (c:T4 (P⊕O)):D4 V (dB c)=∑ j,∑ l,F4 V (r2' (c · j · l)) := by unfold D4 dB F4 r2'; sx; /-> ⊢ ∑ x, ∑ x_1, ∑ x_2, ∑ x_3, ∑ x_4, ∑ i, V x x_1 x_2 x_3 * (c (inl x) x_4 (inl x_1) i * c (inl x_2) x_4 (inl x_3) i) = ∑ x, ∑ x_1, ∑ x_2, ∑ x_3, ∑ x_4, ∑ x_5, V x_2 x_3 x_4 x_5 * (c (inl x_2) x (inl x_3) x_1 * c (inl x_4) x (inl x_5) x_1) -/ sp 4 4 0 0 0 0
lemma Dra (F) (c:T4 (P⊕O)):D2 F (pt (dg1 c) (dA c))=∑ j,∑ k,∑ l,F2 F fun p=>c (inl p) (inr j) k l := by
  have this p q:pt (dg1 c) (dA c) p q=∑ j,∑ k,∑ l,c (inl p) (inr j) k l*c (inl q) (inr j) k l:=by simp [pt,dg1,dA]
  simp only [D2,F2,this]; sx; /-> ⊢ ∑ x, ∑ x_1, ∑ x_2, ∑ x_3, ∑ i, F x x_1 * (c (inl x) (inr x_2) x_3 i * c (inl x_1) (inr x_2) x_3 i) = ∑ x, ∑ x_1, ∑ l, ∑ x_2, ∑ x_3, F x_2 x_3 * (c (inl x_2) (inr x) x_1 l * c (inl x_3) (inr x) x_1 l) -/ sp 2 2 2 0 0
lemma Drb (F) (c:T4 (P⊕O)):D2 F (pt (dg1 c) (dB c))=∑ k,∑ j,∑ l,F2 F fun p=>c (inl p) j (inr k) l := by
  have this p q:pt (dg1 c) (dB c) p q=∑ k,∑ j,∑ l,c (inl p) j (inr k) l*c (inl q) j (inr k) l:=by rw [pt,dg1,sum_comm]; /-> ⊢ ∑ y, ∑ x, ∑ l, c (inl p) x y l * c (inl q) x y l - ∑ r, dB c p r q r = … -/ simp [dB]
  simp only [D2,F2,this]; sx; /-> ⊢ ∑ x, ∑ x_1, ∑ x_2, ∑ x_3, ∑ i, F x x_1 * (c (inl x) x_3 (inr x_2) i * c (inl x_1) x_3 (inr x_2) i) = ∑ x, ∑ x_1, ∑ l, ∑ x_2, ∑ x_3, F x_2 x_3 * (c (inl x_2) x_1 (inr x) l * c (inl x_3) x_1 (inr x) l) -/ sp 2 2 2 0 0
lemma Dpt (R g:T2 P) (A):D2 R (pt g A)=D2 R g-D4 (fun p r q s=>R p q*dI r s) A := by simp [D2,D4,pt,mul_sub,dI]; sx; /-> ⊢ ∑ x, ∑ x_1, ∑ i, R x x_1 * A x i x_1 i = ∑ x, ∑ x_1, ∑ x_2, R x x_2 * A x x_1 x_2 x_1 -/ sp 0 1 0
lemma sdp (h:AS c) (o u:P) (c0:r4 c o u o u=0) (d:P→ℝ) (Z Z' CA CB:T4 P) (z RA RB CG:T2 P) (z0 na nb lam γ:ℝ) (n1:0≤na) (n2:0≤nb) (n3:0≤lam)
  (p0:∀ x t,0≤F4 Z x+2*t*D2 z x+z0*(t*t)) (p1:∀ x,0≤F4 Z' x) (p2:∀ x,0≤F2 RA x) (p3:∀ x,0≤F2 RB x) (p4:∀ x,0≤F2 CG x)
  (p5:∀ x,0≤F4 (fun p r q s=>as4 CA p r q s+dI p q*dI r s+dI p s*dI r q) x) (p6:∀ x,0≤F4 (fun p r q s=>CB p r q s+CB r p s q) x)
  (ea:∀ p r q s,CA p r q s=V p r q s-Z q p r s-Z' q p r s+RA p q*dI r s+2*(d p*dI p q*dI r s)-na*(dI p q*dI r s)+2*lam*(dI p u*dI r o*dI q u*dI s o))
  (eb:∀ p r q s,CB p r q s=V p r q s-Z q p r s+Z' q p r s+RB p q*dI r s-nb*(dI p q*dI r s)+lam*(dI p u*dI r u*dI q u*dI s u))
  (eg:∀ p q,CG p q=2*F p q-∑ a,Z a p a q-∑ a,Z' a p a q-2*z p q-RA p q-2*(d p*dI p q)-2*RB p q+(2*na+4*nb)*dI p q-2*lam*(dI p u*dI q u))
  (ec:γ≤e-z0/2-2*na-4*nb):γ*D4 c c≤Lh F V e d c+Lh F V e d (fl c) := by
  have g0:=Gcon h Z z z0 1 (by simp) p0
  --> g0 : 0 ≤ D2 (fun p q => ∑ a, Z a p a q) (Sy dg1 c) + D4 (fun p r q s => Z q p r s) (Sy dA c) + 2 * 1 * D4 (fun p r q s => Z q p r s) (Sy dB c) + 2 * D2 z (dg1 c + 1 • dg1 (fl c)) + z0 / 2 * D4 c c
  have g1:=Gcon h Z' 0 0 (-1) (by simp) (by simpa [D2] using p1)
  --> g1 : 0 ≤ D2 (fun p q => ∑ a, Z' a p a q) (Sy dg1 c) + D4 (fun p r q s => Z' q p r s) (Sy dA c) + 2 * -1 * D4 (fun p r q s => Z' q p r s) (Sy dB c) + 2 * D2 0 (dg1 c + -1 • dg1 (fl c)) + 0 / 2 * D4 c c
  rw [show ∀ x:T2 P,D2 0 x=0 by simp [D2]] at g1
  --> g1 : 0 ≤ … + 2 * 0 + 0 / 2 * D4 c c
  simp only [Sy,D2a,D4a,one_smul] at g0 g1
  --> g0 : 0 ≤ D2 (fun p q => ∑ a, Z a p a q) (dg1 c) + D2 (fun p q => ∑ a, Z a p a q) (dg1 (fl c)) + (D4 (fun p r q s => Z q p r s) (dA c) + D4 (fun p r q s => Z q p r s) (dA (fl c))) + 2 * 1 * (D4 (fun p r q s => Z q p r s) (dB c) + D4 (fun p r q s => Z q p r s) (dB (fl c))) + 2 * (D2 z (dg1 c) + D2 z (dg1 (fl c))) + z0 / 2 * D4 c c
  --> g1 : 0 ≤ D2 (fun p q => ∑ a, Z' a p a q) (dg1 c) + D2 (fun p q => ∑ a, Z' a p a q) (dg1 (fl c)) + (D4 (fun p r q s => Z' q p r s) (dA c) + D4 (fun p r q s => Z' q p r s) (dA (fl c))) + 2 * -1 * (D4 (fun p r q s => Z' q p r s) (dB c) + D4 (fun p r q s => Z' q p r s) (dB (fl c))) + 2 * 0 + 0 / 2 * D4 c c
  have b:0≤D4 CB (dB c)+D4 CB (dB (fl c)):=by
    have:D4 CB (dB (fl c))=D4 (fun p r q s=>CB r p s q) (dB c):=by unfold D4 dB fl; sx; /-> ⊢ ∑ x, ∑ x_1, ∑ x_2, ∑ x_3, ∑ x_4, ∑ i, CB x x_1 x_2 x_3 * (c (inl x_1) i (inl x) x_4 * c (inl x_3) i (inl x_2) x_4) = ∑ x, ∑ x_1, ∑ x_2, ∑ x_3, ∑ x_4, ∑ i, CB x_1 x x_3 x_2 * (c (inl x) x_4 (inl x_1) i * c (inl x_2) x_4 (inl x_3) i) -/ sp 1 0 1 0 1 0
    rw [this,←D4ar,Db]; /-> ⊢ 0 ≤ ∑ j, ∑ l, F4 (fun i j k l => CB i j k l + CB j i l k) (r2' fun x1 x2 => c x1 j x2 l) -/ exact sum_nonneg' fun _=>sum_nonneg' fun _=>p6 _
  have fi (x:P→ℝ):F2 dI x=∑ p,x p^2:=by simp [F2,dI,sq]
  have no (c:T4 (P⊕O)):D4 c c-D2 dI (dg1 c)=∑ i,∑ j,∑ k,∑ l,c (inr i) j k l^2:=by simp [D4,D2,dI,dg1,sq]
  have nB (c:T4 (P⊕O)):D2 dI (pt (dg1 c) (dB c))≤D4 (fl c) (fl c)-D2 dI (dg1 (fl c)):=by
    rw [no,Drb]; simp only [fi,fl]; refine sum_le_sum fun k _=>?_; rw [sum_comm]; refine sum_le_sum fun l _=>?_
    --> k : O;  x✝¹ : k ∈ univ;  l : P ⊕ O;  x✝ : l ∈ univ
    --> ⊢ ∑ x, ∑ p, c (inl p) x (inr k) l ^ 2 ≤ ∑ k_1, ∑ l_1, c k_1 l_1 (inr k) l ^ 2
    rw [sum_comm]; /-> ⊢ ∑ y, ∑ x, c (inl y) x (inr k) l ^ 2 ≤ ∑ k_1, ∑ l_1, c k_1 l_1 (inr k) l ^ 2 -/ exact sle (fun i=>∑ j,c i j (inr k) l^2) fun _=>by positivity
  let m (c:T4 (P⊕O)):=∑ j∈univ.erase (inl o),∑ l,c (inl u) j (inl u) l^2
  have mB (c:T4 (P⊕O)) (c0:r4 c o u o u=0) (h:AS c):dB c u u u u≤ m c+m (fl c):=by
    simp only [dB,←sq,m]; rw [←sum_erase_add _ _ (mem_univ (inl o))]; gcongr _+?_
    --> ⊢ ∑ x, c (inl u) (inl o) (inl u) x ^ 2 ≤ ∑ j ∈ univ.erase (inl o), ∑ l, fl c (inl u) j (inl u) l ^ 2
    rw [←sum_erase (a:=inl o) _ (by rw [h.1,h.2]; /-> ⊢ (- -c (inl o) (inl u) (inl o) (inl u)) ^ 2 = 0 -/ simpa [r4] using c0)]
    --> ⊢ ∑ x ∈ univ.erase (inl o), c (inl u) (inl o) (inl u) x ^ 2 ≤ …
    exact sum_le_sum fun l _=>single_le_sum (f:=fun j=>c (inl u) j (inl u) l^2) (fun _ _=>sq_nonneg _) (mem_univ (inl o))
  have hf (c:T4 (P⊕O)) (h:AS c):2*D4 CB (dB c)+(D2 (fun p q=>∑ a,Z a p a q) (dg1 c)+D2 (fun p q=>∑ a,Z' a p a q) (dg1 c))+(D4 (fun p r q s=>Z q p r s) (dA c)+D4 (fun p r q s=>Z' q p r s) (dA c))+2*(D4 (fun p r q s=>Z q p r s) (dB c)-D4 (fun p r q s=>Z' q p r s) (dB c))+2*D2 z (dg1 c)
    +(e/2-na)*D4 c c-2*nb*(D2 dI (dg1 c)+D2 dI (pt (dg1 c) (dB c)))+2*lam*(2*m c-dB c u u u u)≤Lh F V e d c:=by
    have a1:0≤D2 CG (dg1 c):=by rw [Dg]; /-> ⊢ 0 ≤ ∑ j, ∑ k, ∑ l, F2 CG fun p => c (inl p) j k l -/ exact sum_nonneg' fun _=>sum_nonneg' fun _=>sum_nonneg' fun _=>p4 _
    have a2:0≤D2 RA (pt (dg1 c) (dA c)):=by rw [Dra]; /-> ⊢ 0 ≤ ∑ j, ∑ k, ∑ l, F2 RA fun p => c (inl p) (inr j) k l -/ exact sum_nonneg' fun _=>sum_nonneg' fun _=>sum_nonneg' fun _=>p2 _
    have a3:0≤D2 RB (pt (dg1 c) (dB c)):=by rw [Drb]; /-> ⊢ 0 ≤ ∑ k, ∑ j, ∑ l, F2 RB fun p => c (inl p) j (inr k) l -/ exact sum_nonneg' fun _=>sum_nonneg' fun _=>sum_nonneg' fun _=>p3 _
    have a4:0≤4*D4 CA (dA c):=by
      have s:AS (dA c):=⟨fun i j k l=>by simp only [dA,h.1 (inl i) (inl j),neg_mul,sum_neg_distrib],fun i j k l=>by simp only [dA,h.1 (inl k) (inl l),mul_neg,sum_neg_distrib]⟩
      refine le_of_le_of_eq (sum_nonneg' (s:=univ) fun k=>sum_nonneg' (s:=univ) fun l=>p5 (r2' (c · · k l))) ?_
      --> ⊢ ∑ i, ∑ i_1, F4 (fun p r q s => as4 CA p r q s + dI p q * dI r s + dI p s * dI r q) (r2' fun x1 x2 => c x1 x2 i i_1) = 4 * D4 CA (dA c)
      rw [←Da,D4ar,D4ar,s.dot,add_assoc]; simp [D4,dI,←sum_add_distrib]
      --> ⊢ ∑ x, ∑ x_1, (dA c x x_1 x x_1 + dA c x x_1 x_1 x) = 0
      exact sum_eq_zero fun _ _=>sum_eq_zero fun _ _=>by rw [s.2]; /-> x✝² : x✝³ ∈ univ;  x✝ : x✝¹ ∈ univ  ⊢ -dA c x✝³ x✝¹ x✝¹ x✝³ + dA c x✝³ x✝¹ x✝¹ x✝³ = 0 -/ ring
    have a5:pen d c=D2 (fun p q=>d p*dI p q) (pt (dg1 c) (dA c)):=by
      rw [Dra]; simp [-Fintype.sum_sum_type,F2,dI,pen]; sx; sp 0 1 1 0; rw [h.1]; /-> x✝⁷ : O;  x✝⁶ : x✝⁷ ∈ univ;  x✝⁵ : P ⊕ O;  x✝⁴ : x✝⁵ ∈ univ;  x✝³ : P ⊕ O;  x✝² : x✝³ ∈ univ;  x✝ : x✝¹ ∈ univ  ⊢ d x✝¹ * (-c (inl x✝¹) (inr x✝⁷) x✝⁵ x✝³) ^ 2 = d x✝¹ * (c (inl x✝¹) (inr x✝⁷) x✝⁵ x✝³ * c (inl x✝¹) (inr x✝⁷) x✝⁵ x✝³) -/ ring
    have a6:D2 dI (pt (dg1 c) (dA c))≤D4 c c-D2 dI (dg1 c):=by
      rw [no,Dra]; simp only [fi]; refine sum_le_sum fun i _=>le_trans (le_of_eq ?_) (sle _ fun _=>by positivity); sp 2 0 0; rw [h.1]; /-> i : O;  x✝⁶ : i ∈ univ;  x✝⁴ : x✝⁵ ∈ univ;  x✝³ : P ⊕ O;  x✝² : x✝³ ∈ univ;  x✝¹ : P ⊕ O;  x✝ : x✝¹ ∈ univ  ⊢ (-c (inr i) (inl x✝⁵) x✝³ x✝¹) ^ 2 = c (inr i) (inl x✝⁵) x✝³ x✝¹ ^ 2 -/ ring
    have a7:m c≤dg1 c u u-dA c u o u o:=by
      simp only [dg1,dA,←sq,m]; rw [←sum_erase_eq_sub (f:=fun j=>∑ k,∑ l,c (inl u) j k l^2) (mem_univ (inl o))]
      --> ⊢ ∑ j ∈ univ.erase (inl o), ∑ l, c (inl u) j (inl u) l ^ 2 ≤ ∑ x ∈ univ.erase (inl o), ∑ k, ∑ l, c (inl u) x k l ^ 2
      exact sum_le_sum fun j _=>single_le_sum (f:=fun k=>∑ l,c (inl u) j k l^2) (fun _ _=>by positivity) (mem_univ (inl u))
    have a8:2*m c≤dg1 c u u-dA c u o u o:=by
      simp only [dg1,dA,←sq,m]; rw [←sum_erase_eq_sub (f:=fun j=>∑ k,∑ l,c (inl u) j k l^2) (mem_univ (inl o)),mul_sum]
      --> ⊢ ∑ i ∈ univ.erase (inl o), 2 * ∑ l, c (inl u) i (inl u) l ^ 2 ≤ ∑ x ∈ univ.erase (inl o), ∑ k, ∑ l, c (inl u) x k l ^ 2
      refine sum_le_sum fun j _=>?_
      --> j : P ⊕ O;  x✝ : j ∈ univ.erase (inl o)
      --> ⊢ 2 * ∑ l, c (inl u) j (inl u) l ^ 2 ≤ ∑ k, ∑ l, c (inl u) j k l ^ 2
      have:=bud1 (fun (_:Unit) (l:P⊕O)=>if l=inl u then 1 else 0) (by simp) (fun _ r l=>c (inl u) j r l) fun _ _ _=>h.2 ..
      --> this : 2 * ∑ r, (∑ j_1, ∑ l, (if l = inl u then 1 else 0) * c (inl u) j r l) ^ 2 ≤ ∑ j_1, ∑ r, ∑ l, c (inl u) j r l ^ 2
      simpa [-Fintype.sum_sum_type,h.2 (inl u) j (inl u) _] using this
    have s4 (a b:T4 P) x:D4 (fun i j k l=>a i j k l-b i j k l) x=D4 a x-D4 b x:=by unfold D4; /-> ⊢ ∑ p, ∑ q, ∑ r, ∑ s, … p q r s * x p q r s = ∑ p, ∑ q, ∑ r, ∑ s, a p q r s * x p q r s - ∑ p, ∑ q, ∑ r, ∑ s, b p q r s * x p q r s -/ sd
    have m4 (t:ℝ) (a:T4 P) x:D4 (fun i j k l=>t*a i j k l) x=t*D4 a x:=by unfold D4; sx; /-> ⊢ ∑ x_1, ∑ x_2, ∑ x_3, ∑ x_4, t * a x_1 x_2 x_3 x_4 * x x_1 x_2 x_3 x_4 = ∑ x_1, ∑ x_2, ∑ x_3, ∑ i, t * (a x_1 x_2 x_3 i * x x_1 x_2 x_3 i) -/ sp 0 0 0 0
    have s2 (a b:T2 P) x:D2 (fun i j=>a i j-b i j) x=D2 a x-D2 b x:=by unfold D2; /-> ⊢ ∑ p, ∑ q, (fun i j => a i j - b i j) p q * x p q = ∑ p, ∑ q, a p q * x p q - ∑ p, ∑ q, b p q * x p q -/ sd
    have t2 (a b:T2 P) x:D2 (fun i j=>a i j+b i j) x=D2 a x+D2 b x:=by unfold D2; /-> ⊢ ∑ p, ∑ q, (fun i j => a i j + b i j) p q * x p q = ∑ p, ∑ q, a p q * x p q + ∑ p, ∑ q, b p q * x p q -/ sd
    have m2 (t:ℝ) (a:T2 P) x:D2 (fun i j=>t*a i j) x=t*D2 a x:=by unfold D2; sx; /-> ⊢ ∑ x_1, ∑ x_2, t * a x_1 x_2 * x x_1 x_2 = ∑ x_1, ∑ i, t * (a x_1 i * x x_1 i) -/ sp 0 0
    have i4 (a b c d:P) x:D4 (fun p r q s=>dI p a*dI r b*dI q c*dI s d) x=x a b c d:=by simp [D4,dI]
    have i2 (a b:P) x:D2 (fun p r=>dI p a*dI r b) x=x a b:=by simp [D2,dI]
    rw [funext₂ eg] at a1; rw [funext fun p=>funext₃ (ea p)] at a4; rw [funext fun p=>funext₃ (eb p)]
    --> a1 : 0 ≤ D2 (fun a b => 2 * F a b - ∑ a_1, Z a_1 a a_1 b - ∑ a_1, Z' a_1 a a_1 b - 2 * z a b - RA a b - 2 * (d a * dI a b) - 2 * RB a b + (2 * na + 4 * nb) * dI a b - 2 * lam * (dI a u * dI b u)) (dg1 c)
    --> a4 : 0 ≤ 4 * D4 (fun p a b c => V p a b c - Z b p a c - Z' b p a c + RA p b * dI a c + 2 * (d p * dI p b * dI a c) - na * (dI p b * dI a c) + 2 * lam * (dI p u * dI a o * dI b u * dI c o)) (dA c)
    --> ⊢ 2 * D4 (fun p a b c => V p a b c - Z b p a c + Z' b p a c + RB p b * dI a c - nb * (dI p b * dI a c) + lam * (dI p u * dI a u * dI b u * dI c u)) (dB c) + … + … + … + 2 * D2 z (dg1 c) + (e / 2 - na) * D4 c c - … + 2 * lam * (2 * m c - dB c u u u u) ≤ Lh F V e d c
    rw [Lh,hE,←Dg,←Da,←Db]
    --> ⊢ … ≤ 2 * D2 F (dg1 c) + D4 V (dA c) + 2 * D4 V (dB c) + e / 2 * D4 c c - 2 * pen d c
    simp only [a5,Dpt,s4,m4,s2,t2,m2,i4,i2,D4ar] at a1 a2 a3 a4 a6 ⊢
    --> a1 : 0 ≤ 2 * D2 F (dg1 c) - D2 (fun i j => ∑ a, Z a i a j) (dg1 c) - D2 (fun i j => ∑ a, Z' a i a j) (dg1 c) - 2 * D2 z (dg1 c) - D2 RA (dg1 c) - 2 * D2 (fun i j => d i * dI i j) (dg1 c) - 2 * D2 RB (dg1 c) + (2 * na + 4 * nb) * D2 dI (dg1 c) - 2 * lam * dg1 c u u
    --> a2 : 0 ≤ D2 RA (dg1 c) - D4 (fun p r q s => RA p q * dI r s) (dA c)
    --> a3 : 0 ≤ D2 RB (dg1 c) - D4 (fun p r q s => RB p q * dI r s) (dB c)
    --> a4 : 0 ≤ 4 * (D4 V (dA c) - D4 (fun i j k => Z k i j) (dA c) - D4 (fun i j k => Z' k i j) (dA c) + D4 (fun i j k l => RA i k * dI j l) (dA c) + 2 * D4 (fun i j k l => d i * dI i k * dI j l) (dA c) - na * D4 (fun i j k l => dI i k * dI j l) (dA c) + 2 * lam * dA c u o u o)
    --> a6 : D2 dI (dg1 c) - D4 (fun p r q s => dI p q * dI r s) (dA c) ≤ D4 c c - D2 dI (dg1 c)  ⊢ (long)
    linear_combination a1+a2+2*a3+a4/4+na*a6+2*lam*a8
  have x:=nB (fl c); have y:=mB (fl c) c0 h.fl; have w:=nB c; have v:=hf _ h.fl
  --> x : D2 dI (pt (dg1 (fl c)) (dB (fl c))) ≤ D4 (fl (fl c)) (fl (fl c)) - D2 dI (dg1 (fl (fl c)))
  --> y : dB (fl c) u u u u ≤ m (fl c) + m (fl (fl c))
  --> w : D2 dI (pt (dg1 c) (dB c)) ≤ D4 (fl c) (fl c) - D2 dI (dg1 (fl c))
  rw [show fl (fl c)=c from rfl] at x y; rw [D4f] at w v
  --> x : D2 dI (pt (dg1 (fl c)) (dB (fl c))) ≤ D4 c c - D2 dI (dg1 c)
  --> y : dB (fl c) u u u u ≤ m (fl c) + m c;  w : D2 dI (pt (dg1 c) (dB c)) ≤ D4 c c - D2 dI (dg1 (fl c))
  have:=D4p c
  --> this : 0 ≤ D4 c c
  linear_combination hf c h+v+2*b+g0+g1+2*nb*(x+w)+2*lam*(y+mB c c0 h)+ec*D4 c c
end
end
section
open Numerics
abbrev H1' := Lp ℝ 2 (volume:Measure Space)
def J1:V1→ₗ[ℝ]H1' := TL volume∘ₗnd
lemma J1i (f g:V1):⟪J1 f,J1 g⟫=∫ x,f.1 x*g.1 x := inT _ _
lemma IPJ (f g:V1):IP (nd f) (nd g)=⟪J1 f,J1 g⟫ := by simp [J1i,IP,WF_v]
lemma mz (a b:ℝ) [Decidable (a=0)]:(if a=0 then 0 else a*b)=a*b := by split_ifs with h <;> simp [h]
lemma iz {f:ℕ→ℕ→ℝ} {g:ℕ→ℕ→ℝ} (s:∀ a b,g a b=g b a) (h:∀ a b,b≤a→f a b=g a b) (a b):f (max a b) (min a b)=g a b := by
  rcases le_total a b with l|l <;> simp [l,h,s b a]
macro "ins" loc:(Lean.Parser.Tactic.location)? : tactic => `(tactic| simp only [map_sum,map_smul,LinearMap.sum_apply,LinearMap.smul_apply,smul_eq_mul,sum_inner,inner_sum,real_inner_smul_left,real_inner_smul_right] $[$loc]?)
section
variable {H:Type} [NormedAddCommGroup H] [InnerProductSpace ℝ H] {α β:Type}
lemma iR (s:Finset α) (a:α→ℝ) (f:α→H) (g:H):⟪g,∑ i∈s,a i•f i⟫=∑ i∈s,a i*⟪g,f i⟫ := by ins
lemma iL (s:Finset α) (a:α→ℝ) (f:α→H) (g:H):⟪∑ i∈s,a i•f i,g⟫=∑ i∈s,a i*⟪f i,g⟫ := by ins
lemma young (f g:H) {d:ℝ} (p:0<d):0≤d*⟪f,f⟫+2*⟪f,g⟫+⟪g,g⟫/d := by
  have:=real_inner_self_nonneg (x:=d•f+g); rw [real_inner_add_add_self] at this; ins at this; field_simp; /-> this : 0 ≤ d * (d * ⟪f, f⟫) + 2 * (d * ⟪f, g⟫) + ⟪g, g⟫  ⊢ 0 * d ≤ d * (d * ⟪f, f⟫ + 2 * ⟪f, g⟫) + ⟪g, g⟫ -/ linarith
end
structure Q1g where
  a:ℝ
  b:Fin 3→ℝ
  c:ℝ
  p:0<a
lemma mp1:MeasurePreserving fun (x:Space) (_:Fin 1)=>x := (volume_preserving_funUnique (Fin 1) Space).symm
lemma int1 (f:Cf 1→ℝ):∫ x:Space,f (fun _=>x)=∫ x,f x := (volume_preserving_funUnique (Fin 1) Space).symm.integral_comp' f
def RZ (k:ℕ):Space := .toLp 2 fun j=>Rn k j
lemma cv1 (g:Ga 1) (l m):g.cv l m=l 0*(1/g.A 0 0)*m 0 := by simp [Ga.cv,Matrix.mulVec,dotProduct,mul_assoc]
lemma S1e (g:Ga 1):g.S=o1 (g.A 0 0) (g.b 0 0) (g.b 1 0) (g.b 2 0) g.c := by
  simp only [Ga.S,o1,cv1,Fin.sum_univ_three,Matrix.det_fin_one,pow_one]; congr 2; /-> ⊢ g.b 0 0 * (1 / g.A 0 0) * g.b 0 0 + g.b 1 0 * (1 / g.A 0 0) * g.b 1 0 + g.b 2 0 * (1 / g.A 0 0) * g.b 2 0 + g.c = (g.b 0 0 * g.b 0 0 + g.b 1 0 * g.b 1 0 + g.b 2 0 * g.b 2 0) / g.A 0 0 + g.c -/ ring
namespace Q1g
variable (g h:Q1g)
def G:Ga 1 := ⟨.of fun _ _=>g.a,fun k _=>g.b k,g.c⟩
lemma ok:g.G.ok := ⟨rfl,g.a,g.p,fun x=>by simp [G,Matrix.mulVec,dotProduct]; /-> ⊢ g.a * x 0 ^ 2 ≤ x 0 * (g.a * x 0) -/ linarith⟩
lemma ld (v:Space):LD (fun x:Space=>g.G.ev fun _=>x) (fun x=>(-2*∑ k,(g.a*x k-g.b k)*v k)*g.G.ev fun _=>x) v := fun x=>
  (g.ok.ld (fun _=>v) fun _=>x).congr_deriv (by simp only [xi,Fin.sum_univ_three]; congr 2; simp [G,cl,Matrix.mulVec,dotProduct]; /-> ⊢ g.a * v.ofLp 0 * x.ofLp 0 - g.b 0 * v.ofLp 0 + (g.a * v.ofLp 1 * x.ofLp 1 - g.b 1 * v.ofLp 1) + (g.a * v.ofLp 2 * x.ofLp 2 - g.b 2 * v.ofLp 2) = (g.a * x.ofLp 0 - g.b 0) * v.ofLp 0 + (g.a * x.ofLp 1 - g.b 1) * v.ofLp 1 + (g.a * x.ofLp 2 - g.b 2) * v.ofLp 2 -/ ring)
def v:V1 := ⟨fun x=>g.G.ev fun _=>x,by
  --> ⊢ (fun x => g.G.ev fun x_1 => x) ∈ V1
  have s:ContDiff ℝ (⊤:ℕ∞) fun x:Space=>g.G.ev fun _=>x:=g.G.sm.comp (by fun_prop)
  --> s : ContDiff ℝ ↑⊤ fun x => g.G.ev fun x_1 => x
  have d:Dec fun x:Space=>g.G.ev fun _=>x:=g.ok.dec.comp (ContinuousLinearEquiv.funUnique (Fin 1) ℝ Space).symm
  --> d : Dec fun x => g.G.ev fun x_1 => x
  exact ⟨s,d,fun v=>by rw [(g.ld v).pd s]; /-> v : Space  ⊢ Dec fun x => (-2 * ∑ k, (g.a * x.ofLp k - g.b k) * v.ofLp k) * g.G.ev fun x_1 => x -/ exact Pol.dec (by fun_prop) d⟩⟩
lemma vv (x):g.v.1 x=Real.exp (∑ k,(-(g.a*x k^2)+2*(g.b k*x k))+g.c) := by simp [v,Ga.ev,G,cl,Matrix.mulVec,dotProduct,sq,mul_left_comm]
def op (t Z m:ℝ) (k:ℕ) (x:Space):ℝ := g.G.op t Z m (Rn k ·) 0 fun _=>x
lemma opv (t Z m k x):g.op t Z m k x=(3*t*g.a+m-2*t*∑ j,(g.a*x j-g.b j)^2-Z*‖x-RZ k‖⁻¹)*g.v.1 x := by simp [op,Ga.op,v,G,qq,xi,cl,dotProduct,rho,LM,RZ]
lemma l2 (t Z m k):MemLp (g.op t Z m k) 2 volume := (g.ok.l2 ..).comp_measurePreserving mp1
lemma ov:⟪J1 g.v,J1 h.v⟫=o1 (g.a+h.a) (g.b 0+h.b 0) (g.b 1+h.b 1) (g.b 2+h.b 2) (g.c+h.c) := by
  simp only [J1i,v,←Ga.ev_add]; rw [int1,(g.ok.add h.ok).e0.2,S1e]; /-> ⊢ o1 ((g.G.add h.G).A 0 0) ((g.G.add h.G).b 0 0) ((g.G.add h.G).b 1 0) ((g.G.add h.G).b 2 0) (g.G.add h.G).c = … -/ rfl
lemma weak (t Z m k) (f:V1):HF t Z m (RZ k) f g.v=∫ x,f.1 x*g.op t Z m k x := by
  have l j:LD g.v.1 (fun x=>-2*(g.a*x j-g.b j)*g.v.1 x) (ek j):=fun x=>(g.ld (ek j) x).congr_deriv (by simp [v])
  have q j:LD (fun x:Space=>-2*(g.a*x j-g.b j)) (fun _=>-2*g.a) (ek j):=fun x=>by
    --> j : Fin 3;  x : Space
    --> ⊢ HasDerivAt (fun t => (fun x => -2 * (g.a * x.ofLp j - g.b j)) (x + t • ek j)) ((fun x => -2 * g.a) x) 0
    simpa using ((((hasDerivAt_id (0:ℝ)).const_add (x j)).const_mul g.a).sub_const (g.b j)).const_mul (-2)
  --> q : ∀ (j : Fin 3), LD (fun x => -2 * (g.a * x.ofLp j - g.b j)) (fun x => -2 * g.a) (ek j)
  have p j:Pol fun x:Space=>-2*(g.a*x j-g.b j):=by fun_prop
  have G:=(ni g.v).d
  --> G : Dec ↑g.v
  have d j:=(((ni f).p (ek j)).mul ((p j).dec G)).add ((ni f).d.mul ((G.cm (-2*g.a)).add ((p j).dec ((p j).dec G))))
  --> d : ∀ (j : Fin 3), Dec fun x => pd (ek j) (↑f) x * (-2 * (g.a * x.ofLp j - g.b j) * ↑g.v x) + ↑f x * (-2 * g.a * ↑g.v x + -2 * (g.a * x.ofLp j - g.b j) * (-2 * (g.a * x.ofLp j - g.b j) * ↑g.v x))
  have z j:HI _ 0:=⟨(d j).int,((ldpd (ni f).s _).mul ((q j).mul (l j))).int ((ni f).d.mul ((p j).dec G)) (d j)⟩
  --> z : ∀ (j : Fin 3), HI (fun x => pd (ek j) (↑f) x * (-2 * (g.a * x.ofLp j - g.b j) * ↑g.v x) + ↑f x * (-2 * g.a * ↑g.v x + -2 * (g.a * x.ofLp j - g.b j) * (-2 * (g.a * x.ofLp j - g.b j) * ↑g.v x))) 0
  refine (HI.eq ((((HI.su fun j=>(hiW (Pol.const 1).adm (PD (ek j) f) (PD (ek j) g.v)).sub (z j)).cm (t/2)).add ((hiW (Pol.const 1).adm (nd f) (nd g.v)).cm m)).sub ((hiW (admS (RZ k)) (nd f) (nd g.v)).cm Z)) (fun x=>?_) (by simp [HF_v,IP])).2.symm
  --> x : Space
  --> ⊢ ↑f x * g.op t Z m k x = t / 2 * ∑ i, (1 * (↑((PD (ek i)) f) x * ↑((PD (ek i)) g.v) x) - (pd (ek i) (↑f) x * (-2 * (g.a * x.ofLp i - g.b i) * ↑g.v x) + ↑f x * (-2 * g.a * ↑g.v x + -2 * (g.a * x.ofLp i - g.b i) * (-2 * (g.a * x.ofLp i - g.b i) * ↑g.v x)))) + m * (1 * (↑(nd f) x * ↑(nd g.v) x)) - Z * (‖x - RZ k‖⁻¹ * (↑(nd f) x * ↑(nd g.v) x))
  simp only [opv,PD_v,nd_v,(l _).pd (ni _).s,Fin.sum_univ_three]; ring
end Q1g
def pg (i:ℕ):Q1g := ⟨pa i,(pb i ·),pc i,by unfold pa; /-> ⊢ 0 < if 0 < da i then da i else 1 -/ split_ifs <;> linarith⟩
def pe (i:ℕ):V1 := (pg i).v
lemma S1i (i j):S1 i j=⟪J1 (pe i),J1 (pe j)⟫ := ((pg i).ov (pg j)).symm
def po (k i:ℕ):H1' := ((pg i).l2 (Th k) (Zn k) (3.125*Th k) k).toLp
lemma S1S (i j):((pg i).G.add (pg j).G).S=S1 i j := S1e _
lemma A1i (k i j):A1 k i j=⟪po k i,J1 (pe j)⟫ := by
  refine Eq.trans ?_ ((inL ((pg i).l2 ..) (ni (pe j)).d.l2).trans ((int1 _).trans ((pg i).ok.opA (pg j).ok ..))).symm
  --> ⊢ A1 k i j = ((pg i).G.add (pg j).G).S * kA (Th k) (Zn k) (3.125 * Th k) ((pg i).G.A 0 0) (((pg i).G.add (pg j).G).cv ((pg i).G.A 0) ((pg i).G.A 0)) (((pg i).G.add (pg j).G).dt ((pg i).G.A 0) (fun x => (pg i).G.b x 0) ((pg i).G.A 0) fun x => (pg i).G.b x 0) (((pg i).G.add (pg j).G).cv (Pi.single 0 1) (Pi.single 0 1)) (((pg i).G.add (pg j).G).dt (Pi.single 0 1) (fun x => Rn k ↑x) (Pi.single 0 1) fun x => Rn k ↑x)
  simp only [S1S,A1,mm,Ga.dt,Ga.mu,cv1,Fin.sum_univ_three]; refine congrArg _ ?_; congr! 1 <;> simp [Ga.add,Q1g.G,pg] <;> ring
lemma G1i (k i j):G1 k i j=⟪po k i,po k j⟫ := by
  refine Eq.trans ?_ ((inL ((pg i).l2 ..) ((pg j).l2 ..)).trans ((int1 _).trans ((pg i).ok.opG (pg j).ok ..))).symm
  simp only [S1S,G1,mm,Ga.dt,Ga.mu,cv1,Fin.sum_univ_three]; refine congrArg _ ?_; congr! 1 <;> simp [Ga.add,Q1g.G,pg] <;> ring
lemma Gti (k i j):Gt k (max i j) (min i j)=⟪po k i,po k j⟫ := iz (f:=Gt k) (g:=fun i j=>⟪po k i,po k j⟫) (fun _ _=>real_inner_comm _ _) (fun a b h=>by rw [Gt,if_pos h,G1i]) i j
def ph (p:ℕ):V1 := ∑ a∈range n,C p a•pe a
syntax "fact% " term:max num : term
macro_rules | `(fact% $h $n) => if n.getNat=0 then `(And.left $h) else `(fact% (And.right $h) $(Lean.quote (n.getNat-1)))
lemma gsch {H:Type} [NormedAddCommGroup H] [InnerProductSpace ℝ H] (u f:ℕ→H) (m:ℕ) (a:∀ p< m,0<⟪u p,u p⟫-∑ q∈range p,⟪u p,f q⟫^2) (b:∀ p,f p=(√(⟪u p,u p⟫-∑ q∈range p,⟪u p,f q⟫^2))⁻¹•(u p-∑ q∈range p,⟪u p,f q⟫•f q)):∀ p< m,∀ q< m,⟪f p,f q⟫=if p=q then 1 else 0 := by
  induction m with
  --> a : ∀ p < 0, 0 < ⟪u p, u p⟫ - ∑ q ∈ range p, ⟪u p, f q⟫ ^ 2
  --> ⊢ ∀ p < 0, ∀ q < 0, ⟪f p, f q⟫ = if p = q then 1 else 0
  | zero => simp
  | succ m i =>
    --> i : (∀ p < m, 0 < ⟪u p, u p⟫ - ∑ q ∈ range p, ⟪u p, f q⟫ ^ 2) → ∀ p < m, ∀ q < m, ⟪f p, f q⟫ = if p = q then 1 else 0
    --> a : ∀ p < m + 1, 0 < ⟪u p, u p⟫ - ∑ q ∈ range p, ⟪u p, f q⟫ ^ 2
    --> ⊢ ∀ p < m + 1, ∀ q < m + 1, ⟪f p, f q⟫ = if p = q then 1 else 0
    have i:=i fun p h=>a p (by omega)
    --> i : ∀ p < m, ∀ q < m, ⟪f p, f q⟫ = if p = q then 1 else 0
    have z q (h:q< m):⟪f m,f q⟫=0:=by
      rw [b m,real_inner_smul_left,inner_sub_left,iL,sum_congr rfl fun p k=>congrArg _ (i p (mem_range.1 k) q h)]; /-> ⊢ (√(⟪u m, u m⟫ - ∑ q ∈ range m, ⟪u m, f q⟫ ^ 2))⁻¹ * (⟪u m, f q⟫ - ∑ p ∈ range m, ⟪u m, f p⟫ * if p = q then 1 else 0) = 0 -/ simp [h]
    have o:⟪f m,f m⟫=1:=by
      nth_rw 2 [b m]; rw [real_inner_smul_right,inner_sub_right,iR,sum_congr rfl fun p k=>congrArg _ (z p (mem_range.1 k))]
      --> ⊢ (√(⟪u m, u m⟫ - ∑ q ∈ range m, ⟪u m, f q⟫ ^ 2))⁻¹ * (⟪f m, u m⟫ - ∑ p ∈ range m, ⟪u m, f p⟫ * 0) = 1
      rw [real_inner_comm (u m) (f m),b m,real_inner_smul_right,inner_sub_right,iR]; simp only [←sq,mul_zero,sum_const_zero,sub_zero]
      --> ⊢ … * ((√(⟪u m, u m⟫ - ∑ q ∈ range m, ⟪u m, f q⟫ ^ 2))⁻¹ * (⟪u m, u m⟫ - ∑ q ∈ range m, ⟪u m, f q⟫ ^ 2)) = 1
      have:=a m (by omega); /-> this : 0 < ⟪u m, u m⟫ - ∑ q ∈ range m, ⟪u m, f q⟫ ^ 2 -/ rw [←mul_assoc,←mul_inv,Real.mul_self_sqrt this.le,inv_mul_cancel₀ this.ne']
    intro p h q k; have:=real_inner_comm (f p) (f q); /-> p : ℕ;  h : p < m + 1;  q : ℕ;  k : q < m + 1;  this : ⟪f q, f p⟫ = ⟪f p, f q⟫ -/ grind
lemma phon (h:Facts):Orthonormal ℝ fun p:Fin M=>J1 (ph p) := by
  let u p:=∑ a∈range n,C0 p a•pe a
  have c p (x:ℕ→ℝ):∑ b∈range n,CS p b*x b=⟪J1 (u p),J1 (∑ a∈range n,x a•pe a)⟫:=by simp only [u,CS,map_sum,map_smul,iR]; simp only [iL,S1i]; /-> ⊢ ∑ x_1 ∈ range n, (∑ x ∈ range n, C0 p x * ⟪J1 (pe x), J1 (pe x_1)⟫) * x x_1 = ∑ x_1 ∈ range n, x x_1 * ∑ i ∈ range n, C0 p i * ⟪J1 (pe i), J1 (pe x_1)⟫ -/ sp 0
  rw [orthonormal_iff_ite]; intro p q; simp only [Fin.ext_iff]
  --> p q : Fin M  ⊢ ⟪J1 (ph ↑p), J1 (ph ↑q)⟫ = if ↑p = ↑q then 1 else 0
  refine gsch (fun p=>J1 (u p)) (fun p=>J1 (ph p)) M (fun p k=>?_) (fun p=>?_) _ p.2 _ q.2
  --> p : ℕ;  k : p < M  ⊢ 0 < ⟪J1 (u p), J1 (u p)⟫ - ∑ q ∈ range p, ⟪J1 (u p), J1 (ph q)⟫ ^ 2
  · have:=(fact% h 2) p k; simp only [c] at this; /-> this : 0 < ⟪J1 (u p), J1 (∑ a ∈ range n, C0 p a • pe a)⟫ - ∑ x ∈ range p, ⟪J1 (u p), J1 (∑ a ∈ range n, C x a • pe a)⟫ ^ 2 -/ exact this
  --> p : ℕ
  --> ⊢ J1 (ph p) = (√(⟪J1 (u p), J1 (u p)⟫ - ∑ q ∈ range p, ⟪J1 (u p), J1 (ph q)⟫ ^ 2))⁻¹ • (J1 (u p) - ∑ q ∈ range p, ⟪J1 (u p), J1 (ph q)⟫ • J1 (ph q))
  · simp only [←map_smul,←map_sum,←map_sub]; congr 1; simp only [ph,u,←c]
    --> ⊢ ∑ a ∈ range n, C p a • pe a = (√(∑ b ∈ range n, CS p b * C0 p b - ∑ x ∈ range p, (∑ b ∈ range n, CS p b * C x b) ^ 2))⁻¹ • (∑ a ∈ range n, C0 p a • pe a - ∑ x ∈ range p, (∑ b ∈ range n, CS p b * C x b) • ∑ a ∈ range n, C x a • pe a)
    simp only [←c p,u,smul_sub,smul_sum,smul_smul]; rw [sum_comm,←sum_sub_distrib]; sp 0
    --> x✝ : x✝¹ ∈ range n
    --> ⊢ C p x✝¹ • pe x✝¹ = (… * C0 p x✝¹) • pe x✝¹ - ∑ x ∈ range p, ((√(∑ b ∈ range n, CS p b * C0 p b - ∑ x ∈ range p, (∑ b ∈ range n, CS p b * C x b) ^ 2))⁻¹ * ((∑ b ∈ range n, CS p b * C x b) * C x x✝¹)) • pe x✝¹
    rw [←sum_smul,←sub_smul,←mul_sum]; congr 1; rw [Numerics.C]; /-> ⊢ (C0 p x✝¹ - ∑ q ∈ range p, (∑ b ∈ range n, CS p b * C q b) * C q x✝¹) / √(∑ b ∈ range n, CS p b * C0 p b - ∑ q ∈ range p, (∑ b ∈ range n, CS p b * C q b) ^ 2) = … * C0 p x✝¹ - … * ∑ i ∈ range p, (∑ b ∈ range n, CS p b * C i b) * C i x✝¹ -/ ring
lemma lehm {V H:Type} [AddCommGroup V] [Module ℝ V] [NormedAddCommGroup H] [InnerProductSpace ℝ H] (J:V→ₗ[ℝ]H) (b:V→ₗ[ℝ]V→ₗ[ℝ]ℝ) (s:∀ f g,b f g=b g f) (l:V→ₗ[ℝ](Fin 14→ℝ)) (c:∀ f,l f=0→0≤b f f)
  (N:ℕ) (hN:14≤N) (U:ℕ→V) (A Y:ℕ→H) (w:∀ f i,b f (U i)=⟪J f,A i⟫) (d:ℝ) (d0:0<d)
  (p:psd N fun i j=>Js i*dl i j-⟪A i,J (U j)⟫-(⟪A i,A j⟫-2*⟪A i,Y j⟫+⟪Y i,Y j⟫)/d) (f):∑ i∈range N,Js i*⟪J f,Y i⟫^2≤b f f+d*⟪J f,J f⟫ := by
  let u (x:ℕ→ℝ):=∑ i∈range N,x i•U i
  let r (x:ℕ→ℝ):=∑ i∈range N,x i•A i-∑ i∈range N,x i•Y i
  have k x:b (u x) (u x)+⟪r x,r x⟫/d≤∑ i∈range N,Js i*x i^2:=by
    have e:∑ i∈range N,Js i*x i^2=∑ i∈range N,∑ j∈range N,x i*Js i*dl i j*x j:=sum_congr rfl fun i h=>by simp [dl,-mem_range,h]; /-> i : ℕ;  h : i ∈ range N  ⊢ Js i * x i ^ 2 = x i * Js i * x i -/ ring
    rw [←sub_nonneg,e]; refine (p x).trans (le_of_eq ?_)
    --> ⊢ ∑ i ∈ range N, ∑ j ∈ range N, x i * (fun i j => Js i * dl i j - ⟪A i, J (U j)⟫ - (⟪A i, A j⟫ - 2 * ⟪A i, Y j⟫ + ⟪Y i, Y j⟫) / d) i j * x j = ∑ i ∈ range N, ∑ j ∈ range N, x i * Js i * dl i j * x j - ((b (u x)) (u x) + ⟪r x, r x⟫ / d)
    simp only [r,u,real_inner_sub_sub_self,iL]; ins; simp only [mul_sum,←sum_sub_distrib,←sum_add_distrib,sum_div,w,real_inner_comm (A _) (J _)]; /-> ⊢ ∑ x_1 ∈ range N, ∑ x_2 ∈ range N, x x_1 * (Js x_1 * dl x_1 x_2 - ⟪A x_1, J (U x_2)⟫ - (⟪A x_1, A x_2⟫ - 2 * ⟪A x_1, Y x_2⟫ + ⟪Y x_1, Y x_2⟫) / d) * x x_2 = ∑ x_1 ∈ range N, ∑ x_2 ∈ range N, (x x_1 * Js x_1 * dl x_1 x_2 * x x_2 - (x x_1 * (x x_2 * ⟪A x_1, J (U x_2)⟫) + (x x_1 * (x x_2 * ⟪A x_1, A x_2⟫) - 2 * (x x_1 * (x x_2 * ⟪A x_1, Y x_2⟫)) + x x_1 * (x x_2 * ⟪Y x_1, Y x_2⟫)) / d)) -/ sp 0 0
  let E:(Fin 14→ℝ)→ₗ[ℝ]ℕ→ℝ:=.pi fun i=>if h:i<14 then .proj ⟨i,h⟩ else 0
  have E0 t i (h:¬i<14):E t i=0:=by simp [E,h]
  let L:(ℕ→ℝ)→ₗ[ℝ]V:=⟨⟨u,by simp [u,add_smul,sum_add_distrib]⟩,by simp [u,smul_sum,mul_smul]⟩
  have i:Function.Injective (l∘ₗL∘ₗE):=by
    rw [injective_iff_map_eq_zero]; intro t h; ext i; by_contra z
    --> t : Fin 14 → ℝ;  h : (l ∘ₗ L ∘ₗ E) t = 0;  i : Fin 14;  z : ¬t i = 0 i  ⊢ False
    have a:0≤b (u (E t)) (u (E t)):=c _ h
    have:∑ i∈range N,Js i*E t i^2<0:=sum_neg' (fun i _=>by by_cases h:i<14 <;> simp [Js,h,E0,sq_nonneg]) ⟨i,by simp; omega,by simpa [Js,E,sq_pos_iff] using z⟩
    linarith [k (E t),div_nonneg (real_inner_self_nonneg (x:=r (E t))) d0.le]
  obtain ⟨t,h⟩:=LinearMap.surjective_of_injective i (l (f-L fun i=>⟪J f,Y i⟫))
  --> t : Fin 14 → ℝ;  h : (l ∘ₗ L ∘ₗ E) t = l (f - L fun i => ⟪J f, Y i⟫)
  let x:=(fun i=>⟪J f,Y i⟫)+E t
  have a:=c (f-u x) (by change l (f-L (_+_))=0; rw [map_add,←sub_sub,map_sub l _ (L (E t)),←h]; /-> ⊢ (l ∘ₗ L ∘ₗ E) t - l (L (E t)) = 0 -/ simp)
  --> a : 0 ≤ (b (f - u x)) (f - u x)
  have e:∑ i∈range N,Js i*⟪J f,Y i⟫^2≤2*⟪J f,∑ i∈range N,x i•Y i⟫-∑ i∈range N,Js i*x i^2:=by
    rw [iR,mul_sum,←sum_sub_distrib]; refine sum_le_sum fun i _=>?_
    --> i : ℕ;  x✝ : i ∈ range N  ⊢ Js i * ⟪J f, Y i⟫ ^ 2 ≤ 2 * (x i * ⟪J f, Y i⟫) - Js i * x i ^ 2
    by_cases h:i<14
    --> h : i < 14
    · simp only [Js,h,if_true]; /-> ⊢ -1 * ⟪J f, Y i⟫ ^ 2 ≤ 2 * (x i * ⟪J f, Y i⟫) - -1 * x i ^ 2 -/ nlinarith [sq_nonneg (x i+⟪J f,Y i⟫)]
    --> h : ¬i < 14
    · simp [Js,h,x,E0]; /-> ⊢ ⟪J f, Y i⟫ ^ 2 ≤ 2 * (⟪J f, Y i⟫ * ⟪J f, Y i⟫) - ⟪J f, Y i⟫ ^ 2 -/ linarith
  have v:b f (u x)=⟪J f,∑ i∈range N,x i•A i⟫:=by simp only [u]; ins; /-> ⊢ ∑ x_1 ∈ range N, x x_1 * (b f) (U x_1) = ∑ x_1 ∈ range N, x x_1 * ⟪J f, A x_1⟫ -/ simp only [w]
  have y:=young (J f) (r x) d0
  --> y : 0 ≤ d * ⟪J f, J f⟫ + 2 * ⟪J f, r x⟫ + ⟪r x, r x⟫ / d
  rw [show ⟪J f,r x⟫=_ from inner_sub_right ..] at y
  --> y : 0 ≤ d * ⟪J f, J f⟫ + 2 * (⟪J f, ∑ i ∈ range N, x i • A i⟫ - ⟪J f, ∑ i ∈ range N, x i • Y i⟫) + ⟪r x, r x⟫ / d
  simp only [map_sub,LinearMap.sub_apply,s (u x) f] at a; /-> a : 0 ≤ (b f) f - (b f) (u x) - ((b f) (u x) - (b (u x)) (u x)) -/ linarith [k x]
lemma sumlt {X:Type} [AddCommMonoid X] {a b:ℕ} (h:a≤b) (f:ℕ→X):∑ i∈range b,(if i<a then f i else 0)=∑ i∈range a,f i := by rw [←sum_filter]; congr 1; ext; simp; omega
def hk (k:ℕ) := HF (dl k 0) (Zn k) (4.62*dl k 0) (RZ k)
def hb := hk 0+hk 1
lemma onel (h:Facts) (f:V1):∑ p∈range M,∑ q∈range M,F p q*(⟪J1 f,J1 (ph p)⟫*⟪J1 f,J1 (ph q)⟫)≤hb f f := by
  obtain ⟨_,l1,l2,l3⟩:=h.1
  --> left✝ : 2 ≤ M;  l1 : M ≤ N1;  l2 : 14 ≤ N1;  l3 : n ≤ n1
  let S i:=∑ a∈range n1,TT i a•pe a
  let A k i:=∑ a∈range n1,TT i a•po k a
  have b1 k t i b:B1 k t i b=∑ a∈range n1,TT i a*B0 k t a b:=by unfold B1; simp only [mz]; split_ifs with h; rfl; /-> h : ¬i < M  ⊢ ∑ x ∈ range n1, dT i x * B0 k t x b = ∑ a ∈ range n1, TT i a * B0 k t a b -/ simp [TT,TS,h]
  have b2 k i j:B2 k 0 i j=⟪J1 (S i),J1 (S j)⟫ ∧ B2 k 1 i j=⟪A k i,J1 (S j)⟫ ∧ B2 k 2 i j=⟪A k i,A k j⟫:=by
    simp only [S,A,map_sum,map_smul,iR]; /-> ⊢ B2 k 0 i j = ∑ i_1 ∈ range n1, TT j i_1 * ⟪∑ x ∈ range n1, TT i x • J1 (pe x), J1 (pe i_1)⟫ ∧ B2 k 1 i j = ∑ i_1 ∈ range n1, TT j i_1 * ⟪∑ a ∈ range n1, TT i a • po k a, J1 (pe i_1)⟫ ∧ B2 k 2 i j = ∑ i_1 ∈ range n1, TT j i_1 * ⟪∑ a ∈ range n1, TT i a • po k a, po k i_1⟫ -/ simp [iL,B2,b1,B0,S1i,A1i,Gti]
  have u k (K:k<2):∑ i∈range N1,Js i*⟪J1 f,∑ j∈range N1,dY k i j•J1 (S j)⟫^2≤HF (Th k) (Zn k) (3.125*Th k) (RZ k) f f+De k*⟪J1 f,J1 f⟫:=by
    obtain ⟨l,c⟩:=count (Th k) (by unfold Th; positivity) (RZ k)
    --> l : ↥V1 →ₗ[ℝ] Fin 14 → ℝ
    --> c : ∀ (f : ↥V1), l f = 0 → 0 ≤ ((HF (Th k) (10 * Th k) (3.125 * Th k) (RZ k)) f) f
    rw [show 10*Th k=Zn k by unfold Th Zn; split_ifs <;> norm_num] at c
    --> c : ∀ (f : ↥V1), l f = 0 → 0 ≤ ((HF (Th k) (Zn k) (3.125 * Th k) (RZ k)) f) f
    refine lehm J1 _ (HF_s _ _ _ _) l c N1 l2 (fun i=>∑ j∈range N1,dU k i j•S j) (fun i=>∑ j∈range N1,dU k i j•A k j) _ (fun f i=>?_) _ (by unfold De; positivity) ?_ f
    --> i : ℕ  ⊢ … (∑ j ∈ range N1, dU k i j • S j) = ⟪J1 f, ∑ j ∈ range N1, dU k i j • A k j⟫
    · have w a:HF (Th k) (Zn k) (3.125*Th k) (RZ k) f (pe a)=⟪J1 f,po k a⟫:=((pg a).weak ..).trans (inL (ni f).d.l2 _).symm
      simp only [S,A]; ins; /-> ⊢ ∑ x ∈ range N1, dU k i x * ∑ x_1 ∈ range n1, TT x x_1 * … (pe x_1) = ∑ x ∈ range N1, dU k i x * ∑ x_1 ∈ range n1, TT x x_1 * ⟪J1 f, po k x_1⟫ -/ simp only [w]
    --> ⊢ psd N1 fun i j => Js i * dl i j - ⟪∑ j ∈ range N1, dU k i j • A k j, J1 (∑ j_1 ∈ range N1, dU k j j_1 • S j_1)⟫ - (⟪∑ j ∈ range N1, dU k i j • A k j, ∑ j_1 ∈ range N1, dU k j j_1 • A k j_1⟫ - 2 * ⟪∑ j ∈ range N1, dU k i j • A k j, ∑ j_1 ∈ range N1, dY k j j_1 • J1 (S j_1)⟫ + ⟪∑ j ∈ range N1, dY k i j • J1 (S j), ∑ j_1 ∈ range N1, dY k j j_1 • J1 (S j_1)⟫) / De k
    · convert (fact% h 3) k K using 3
      --> ⊢ Js x✝¹ * dl x✝¹ x✝ - ⟪∑ j ∈ range N1, dU k x✝¹ j • A k j, J1 (∑ j ∈ range N1, dU k x✝ j • S j)⟫ - (⟪∑ j ∈ range N1, dU k x✝¹ j • A k j, ∑ j ∈ range N1, dU k x✝ j • A k j⟫ - 2 * ⟪∑ j ∈ range N1, dU k x✝¹ j • A k j, ∑ j ∈ range N1, dY k x✝ j • J1 (S j)⟫ + ⟪∑ j ∈ range N1, dY k x✝¹ j • J1 (S j), ∑ j ∈ range N1, dY k x✝ j • J1 (S j)⟫) / De k = K1 k x✝¹ x✝
      simp only [map_sum,map_smul,iR]; /-> ⊢ Js x✝¹ * dl x✝¹ x✝ - ∑ i ∈ range N1, dU k x✝ i * ⟪∑ j ∈ range N1, dU k x✝¹ j • A k j, J1 (S i)⟫ - (∑ i ∈ range N1, dU k x✝ i * ⟪∑ j ∈ range N1, dU k x✝¹ j • A k j, A k i⟫ - 2 * ∑ i ∈ range N1, dY k x✝ i * ⟪∑ j ∈ range N1, dU k x✝¹ j • A k j, J1 (S i)⟫ + ∑ i ∈ range N1, dY k x✝ i * ⟪…, J1 (S i)⟫) / De k = K1 k x✝¹ x✝ -/ simp only [iL,K1,B3,B4,mz,b2]
  have s p (k:p∈range M):S p=ph p:=by simp [S,TT,TS,mem_range.1 k,sumlt l3,ph]
  have:∑ p∈range M,∑ q∈range M,F p q*(⟪J1 f,J1 (ph p)⟫*⟪J1 f,J1 (ph q)⟫)≤∑ k∈range 2,∑ i∈range N1,Js i*⟪J1 f,∑ j∈range N1,dY k i j•J1 (S j)⟫^2:=by
    rw [←sub_nonneg]; refine ((fact% h 4) fun i=>⟪J1 f,J1 (S i)⟫).trans (le_of_eq ?_)
    --> ⊢ ∑ i ∈ range N1, ∑ j ∈ range N1, ⟪J1 f, J1 (S i)⟫ * (fun i j => (∑ k ∈ range 2, ∑ a ∈ range N1, if dY k a i = 0 then 0 else dY k a i * (Js a * dY k a j)) - if i < M ∧ j < M then F i j else 0) i j * ⟪J1 f, J1 (S j)⟫ = … - ∑ p ∈ range M, ∑ q ∈ range M, F p q * (⟪J1 f, J1 (ph p)⟫ * ⟪J1 f, J1 (ph q)⟫)
    simp only [mz,mul_sub,sub_mul,sum_sub_distrib,iR,sq]; refine congrArg₂ _ ?_ ?_
    --> ⊢ ∑ x ∈ range N1, ∑ x_1 ∈ range N1, (⟪J1 f, J1 (S x)⟫ * ∑ x_2 ∈ range 2, ∑ x_3 ∈ range N1, dY x_2 x_3 x * (Js x_3 * dY x_2 x_3 x_1)) * ⟪J1 f, J1 (S x_1)⟫ = ∑ x ∈ range 2, ∑ x_1 ∈ range N1, Js x_1 * ((∑ i ∈ range N1, dY x x_1 i * ⟪J1 f, J1 (S i)⟫) * ∑ i ∈ range N1, dY x x_1 i * ⟪J1 f, J1 (S i)⟫)
    · sx; /-> ⊢ ∑ x ∈ range N1, ∑ x_1 ∈ range N1, ∑ x_2 ∈ range 2, ∑ i ∈ range N1, ⟪J1 f, J1 (S x)⟫ * (dY x_2 i x * (Js i * dY x_2 i x_1)) * ⟪J1 f, J1 (S x_1)⟫ = ∑ x ∈ range 2, ∑ x_1 ∈ range N1, ∑ x_2 ∈ range N1, ∑ i ∈ range N1, Js x_1 * (dY x x_1 i * ⟪J1 f, J1 (S i)⟫ * (dY x x_1 x_2 * ⟪J1 f, J1 (S x_2)⟫)) -/ sp 2 2 0 0
    --> ⊢ ∑ x ∈ range N1, ∑ x_1 ∈ range N1, (⟪J1 f, J1 (S x)⟫ * if x < M ∧ x_1 < M then F x x_1 else 0) * ⟪J1 f, J1 (S x_1)⟫ = …
    · simp [ite_and,sumlt l1]; /-> ⊢ ∑ i ∈ range M, ∑ i_1 ∈ range M, ⟪J1 f, J1 (S i)⟫ * F i i_1 * ⟪J1 f, J1 (S i_1)⟫ = … -/ exact sum_congr rfl fun p a=>sum_congr rfl fun q b=>by rw [s p a,s q b]; /-> p : ℕ;  a : p ∈ range M;  q : ℕ;  b : q ∈ range M  ⊢ ⟪J1 f, J1 (ph p)⟫ * F p q * ⟪J1 f, J1 (ph q)⟫ = F p q * (⟪J1 f, J1 (ph p)⟫ * ⟪J1 f, J1 (ph q)⟫) -/ ring
  refine this.trans ((sum_le_sum fun k K=>u k (mem_range.1 K)).trans (le_of_eq ?_))
  --> ⊢ ∑ i ∈ range 2, (((HF (Th i) (Zn i) (3.125 * Th i) (RZ i)) f) f + De i * ⟪J1 f, J1 f⟫) = (hb f) f
  simp [sum_range_succ,hb,hk,HF_v,IPJ,Th,De,dl]; /-> ⊢ 0.7 / 2 * ∑ k, (IP ((PD (ek k)) f)) ((PD (ek k)) f) + 3.125 * 0.7 * ‖J1 f‖ ^ 2 - Zn 0 * ((WF ⋯) (nd f)) (nd f) + 1.06 * ‖J1 f‖ ^ 2 + (0.3 / 2 * ∑ k, (IP ((PD (ek k)) f)) ((PD (ek k)) f) + 3.125 * 0.3 * ‖J1 f‖ ^ 2 - Zn 1 * ((WF ⋯) (nd f)) (nd f) + 0.435 * ‖J1 f‖ ^ 2) = 2⁻¹ * ∑ k, (IP ((PD (ek k)) f)) ((PD (ek k)) f) + 4.62 * ‖J1 f‖ ^ 2 - Zn 0 * ((WF ⋯) (nd f)) (nd f) + -(Zn 1 * ((WF ⋯) (nd f)) (nd f)) -/ ring
end
section
open Numerics
abbrev S2 := Space×Space
abbrev V2 := DS S2
abbrev H2' := Lp ℝ 2 (volume:Measure S2)
instance:(volume:Measure S2).IsAddHaarMeasure := Measure.prod.instIsAddHaarMeasure _ _
def J2:V2→ₗ[ℝ]H2' := TL volume
lemma J2i (f g:V2):⟪J2 f,J2 g⟫=∫ x,f.1 x*g.1 x := inT _ _
def tp:V1→ₗ[ℝ]V1→ₗ[ℝ]V2 := LinearMap.mk₂ ℝ (fun f g=>⟨fun x=>f.1 x.1*g.1 x.2,(ni f).d.tp (ni g).d⟩) (by intros; ext; simp [add_mul]) (by intros; ext; simp [mul_assoc]) (by intros; ext; simp [mul_add]) (by intros; ext; /-> c✝ : ℝ;  m✝ n✝ : ↥V1;  x✝ : S2  ⊢ ↑⟨fun x => ↑m✝ x.1 * ↑(c✝ • n✝) x.2, ⋯⟩ x✝ = ↑(c✝ • ⟨fun x => ↑m✝ x.1 * ↑n✝ x.2, ⋯⟩) x✝ -/ simp [mul_left_comm])
@[simp] lemma tp_v (f g x):(tp f g).1 x=f.1 x.1*g.1 x.2 := rfl
lemma tpi (a b c d):⟪J2 (tp a b),J2 (tp c d)⟫=⟪J1 a,J1 c⟫*⟪J1 b,J1 d⟫ := by rw [J2i,J1i,J1i,←integral_prod_mul]; ic; simp; /-> x : S2  ⊢ ↑a x.1 * ↑b x.2 * (↑c x.1 * ↑d x.2) = ↑a x.1 * ↑c x.1 * (↑b x.2 * ↑d x.2) -/ ring
def sw:V2→ₗ[ℝ]V2 := ⟨⟨fun f=>⟨fun x=>f.1 x.swap,(de f).comp (.prodComm ℝ _ _)⟩,fun _ _=>rfl⟩,fun _ _=>rfl⟩
lemma swt (f g):sw (tp f g)=tp g f := by ext; /-> x✝ : S2  ⊢ ↑(sw ((tp f) g)) x✝ = ↑((tp g) f) x✝ -/ exact mul_comm ..
lemma swi (f g):⟪J2 (sw f),J2 g⟫=⟪J2 f,J2 (sw g)⟫ := by rw [J2i,J2i]; /-> ⊢ ∫ (x : S2), ↑(sw f) x * ↑g x = ∫ (x : S2), ↑f x * ↑(sw g) x -/ exact integral_prod_swap fun x=>f.1 x*g.1 x.swap
lemma sww (f):sw (sw f)=f := rfl
def df:S2→L[ℝ]Space := .fst ℝ _ _-.snd ℝ _ _
lemma dfs:Function.Surjective df := fun x=>⟨(x,0),by simp [df]⟩
lemma admV:Adm volume fun x:S2=>‖x.1-x.2‖⁻¹ := (adm1 df dfs 0).eq (by simp [df])
lemma admR:Adm volume fun x:S2=>‖x.1-x.2‖ := (Pol.bd (by fun_prop) 0 2 fun x=>by rw [abs_norm,abs_two]; linarith [norm_sub_le x.1 x.2,norm_fst_le x,norm_snd_le x]).adm
def VF := WF admV
def RF := WF admR
lemma RFs (f g):RF f g=RF g f := WF_s ..
lemma baz (f g):2*⟪J2 f,J2 g⟫-RF g g≤VF f f := by
  have:0≤VF f f+RF g g-2*_:=(((HI.of (admV.i f f)).add (.of (admR.i g g))).sub ((HI.of ((de f).mul (de g)).int).cm 2)).nn ((aene df dfs 0).mono fun x h=>by
    --> x : S2;  h : 0 < ‖df x - 0‖
    --> ⊢ 0 ≤ ‖x.1 - x.2‖⁻¹ * (↑f x * ↑f x) + ‖x.1 - x.2‖ * (↑g x * ↑g x) - 2 * (↑f x * ↑g x)
    have:0<‖x.1-x.2‖:=by rwa [sub_zero] at h
    field_simp; /-> ⊢ 0 * ‖x.1 - x.2‖ ≤ ↑f x ^ 2 + ‖x.1 - x.2‖ ^ 2 * ↑g x ^ 2 - ‖x.1 - x.2‖ * ↑f x * ↑g x * 2 -/ nlinarith [sq_nonneg (f.1 x-‖x.1-x.2‖*g.1 x)])
  --> this : 0 ≤ (VF f) f + (RF g) g - 2 * ∫ (x : S2), ↑f x * ↑g x
  rw [J2i]; /-> ⊢ (2 * ∫ (x : S2), ↑f x * ↑g x) - (RF g) g ≤ (VF f) f -/ linarith
lemma mp2:MeasurePreserving fun x:S2=>![x.1,x.2] := (volume_preserving_finTwoArrow Space).symm
lemma int2 (f:Cf 2→ℝ):∫ x:S2,f ![x.1,x.2]=∫ x,f x := (volume_preserving_finTwoArrow Space).symm.integral_comp' f
def ap {X:Type} (f:ℝ→ℝ→ℝ→ℝ→ℝ→ℝ→ℝ→ℝ→ℝ→ℝ→X) (g:Ga 2):X := f (g.A 0 0) (g.A 0 1) (g.A 1 1) (g.b 0 0) (g.b 1 0) (g.b 2 0) (g.b 0 1) (g.b 1 1) (g.b 2 1) g.c
def Ga.v (g:Ga 2) (o:g.ok):V2 := ⟨fun x=>g.ev ![x.1,x.2],o.dec.comp (ContinuousLinearEquiv.finTwoArrow ℝ Space).symm⟩
section
variable {g h:Ga 2} (o:g.ok) (p:h.ok)
include o
lemma s10:g.A 1 0=g.A 0 1 := congrFun (congrFun (And.left o) 0) 1
lemma cv2 (l m):g.cv l m=let t:=g.A 0 0*g.A 1 1-g.A 0 1*g.A 0 1; l 0*(g.A 1 1/t)*m 0+l 0*(-g.A 0 1/t)*m 1+l 1*(-g.A 0 1/t)*m 0+l 1*(g.A 0 0/t)*m 1 := by
  simp [Ga.cv,Matrix.inv_def,Matrix.adjugate_fin_two,Matrix.det_fin_two,s10 o,Matrix.mulVec,dotProduct]; ring
lemma S2e:g.S=ap o2 g := by simp only [Ga.S,ap,o2,pi2,cv2 o,Matrix.det_fin_two,s10 o,sq,Fin.sum_univ_three]; congr 2; ring
lemma v2v (x):(g.v o).1 x=Real.exp (∑ k,(-(g.A 0 0*x.1 k^2+2*g.A 0 1*x.1 k*x.2 k+g.A 1 1*x.2 k^2)+2*(g.b k 0*x.1 k+g.b k 1*x.2 k))+g.c) := by
  simp only [Ga.v,Ga.ev]; congr 2; sp 0; simp [cl,Matrix.mulVec,dotProduct,s10 o]; /-> x✝¹ : Fin 3;  x✝ : x✝¹ ∈ univ  ⊢ -(x.2.ofLp x✝¹ * (g.A 0 1 * x.1.ofLp x✝¹ + g.A 1 1 * x.2.ofLp x✝¹)) + -(x.1.ofLp x✝¹ * (g.A 0 0 * x.1.ofLp x✝¹ + g.A 0 1 * x.2.ofLp x✝¹)) = -(g.A 1 1 * x.2.ofLp x✝¹ ^ 2) + (-(2 * g.A 0 1 * x.1.ofLp x✝¹ * x.2.ofLp x✝¹) + -(g.A 0 0 * x.1.ofLp x✝¹ ^ 2)) -/ ring
lemma ov2:⟪J2 (g.v o),J2 (h.v p)⟫=ap o2 (g.add h) := by simp only [J2i,Ga.v,←Ga.ev_add]; /-> ⊢ ∫ (x : S2), (g.add h).ev ![x.1, x.2] = ap o2 (g.add h) -/ rw [int2,(o.add p).e0.2,S2e (o.add p)]
lemma rv2:RF (g.v o) (h.v p)=ap r2 (g.add h) := by
  have q:=o.add p
  --> q : (g.add h).ok
  refine Eq.trans ?_ ((int2 _).trans ((q.vr (l:=![1,-1]) (by simp) 0).2.trans ?_))
  --> ⊢ (RF (g.v o)) (h.v p) = ∫ (x : S2), rho ![1, -1] 0 ![x.1, x.2] * (g.add h).ev ![x.1, x.2]
  · ic; /-> x : S2  ⊢ ‖x.1 - x.2‖ * (↑(g.v o) x * ↑(h.v p) x) = rho ![1, -1] 0 ![x.1, x.2] * (g.add h).ev ![x.1, x.2] -/ simp [rho,LM,Ga.ev_add,Ga.v,sub_eq_add_neg]
  --> ⊢ (g.add h).S * kR ((g.add h).cv ![1, -1] ![1, -1]) ((g.add h).dt ![1, -1] 0 ![1, -1] 0) = ap r2 (g.add h)
  · simp only [S2e q,ap,r2,Ga.dt,Ga.mu,cv2 q,Fin.sum_univ_three]; congr 2 <;> simp <;> ring
lemma ol2 (k:ℕ):MemLp (fun x:S2=>g.op (dl k 0) (Zn k) (4.62*dl k 0) (Rn k ·) 0 ![x.1,x.2]) 2 volume := (o.l2 ..).comp_measurePreserving mp2
def OP (k:ℕ):H2' := (ol2 o k).toLp
lemma av2 (k):⟪OP o k,J2 (h.v p)⟫=ap (ap (a2 k) g) h := by
  refine (inL (ol2 o k) (de (h.v p)).l2).trans ((int2 fun x=>g.op _ _ _ _ _ x*h.ev x).trans ((o.opA p ..).trans ?_))
  --> ⊢ (g.add h).S * kA (dl k 0) (Zn k) (4.62 * dl k 0) (g.A 0 0) ((g.add h).cv (g.A 0) (g.A 0)) ((g.add h).dt (g.A 0) (fun x => g.b x 0) (g.A 0) fun x => g.b x 0) ((g.add h).cv (Pi.single 0 1) (Pi.single 0 1)) ((g.add h).dt (Pi.single 0 1) (fun x => Rn k ↑x) (Pi.single 0 1) fun x => Rn k ↑x) = ap (ap (a2 k) g) h
  simp only [S2e (o.add p),ap,a2,Ga.dt,Ga.mu,cv2 (o.add p),Fin.sum_univ_three]; simp only [Ga.add,Matrix.add_apply,Pi.add_apply]
  generalize (g.A 0 0+h.A 0 0)*(g.A 1 1+h.A 1 1)-_=t
  --> t : ℝ  ⊢ (long)
  congr 2 <;> simp <;> ring
lemma gv2 (k):⟪OP o k,OP p k⟫=ap (ap (aa2 k) g) h := by
  refine (inL (ol2 o k) (ol2 p k)).trans ((int2 fun x=>g.op _ _ _ _ _ x*h.op _ _ _ _ _ x).trans ((o.opG p ..).trans ?_))
  simp only [S2e (o.add p),ap,aa2,Ga.dt,Ga.mu,cv2 (o.add p),Fin.sum_univ_three]; simp only [Ga.add,Matrix.add_apply,Pi.add_apply]
  generalize (g.A 0 0+h.A 0 0)*(g.A 1 1+h.A 1 1)-_=t
  --> t : ℝ  ⊢ (long)
  generalize (g.A 1 1+h.A 1 1)/t=s; generalize -(g.A 0 1+h.A 0 1)/t=f; generalize (g.A 0 0+h.A 0 0)/t=r
  --> s f r : ℝ  ⊢ (long)
  congr 2 <;> (try simp) <;> ring
def sl (z:Space):Q1g := ⟨g.A 0 0,fun k=>g.b k 0-g.A 0 1*z k,g.c+∑ k,(2*g.b k 1*z k-g.A 1 1*z k^2),o.pos.diag_pos⟩
lemma slv (x z):(sl o z).v.1 x=(g.v o).1 (x,z) := by simp only [Q1g.vv,v2v,sl,Fin.sum_univ_three]; congr 1; ring
lemma slw (k) (f:Space→V1) (D:V2) (e:∀ x z,D.1 (x,z)=(f z).1 x):HI (fun z=>hk k (f z) (sl o z).v) ⟪J2 D,OP o k⟫ := by
  have i:=(de D).l2.integrable_mul (ol2 o k)
  --> i : Integrable (↑D * fun x => g.op (dl k 0) (Zn k) (4.62 * dl k 0) (fun x => Rn k ↑x) 0 ![x.1, x.2]) volume
  refine (HI.of i.integral_prod_right).eq (fun z=>?_) ((inL (de D).l2 (ol2 o k)).trans (integral_prod_symm _ i))
  --> z : Space
  --> ⊢ ((hk k) (f z)) (sl o z).v = ∫ (x : Space), (↑D * fun x => g.op (dl k 0) (Zn k) (4.62 * dl k 0) (fun x => Rn k ↑x) 0 ![x.1, x.2]) (x, z)
  rw [hk,Q1g.weak]; ic; rw [Q1g.opv,slv]; simp only [Pi.mul_apply,e,Ga.op,Ga.v]; congr 2
  --> x : Space
  --> ⊢ 3 * dl k 0 * (sl o z).a + 4.62 * dl k 0 - 2 * dl k 0 * ∑ x_1, ((sl o z).a * x.ofLp x_1 - (sl o z).b x_1) ^ 2 - Zn k * ‖x - RZ k‖⁻¹ = 3 * dl k 0 * g.A 0 0 + 4.62 * dl k 0 - 2 * dl k 0 * qq (g.A 0) (fun x => g.b x 0) ![x, z] - Zn k * (rho (Pi.single 0 1) (fun x => Rn k ↑x) ![x, z])⁻¹
  simp [sl,qq,xi,cl,dotProduct,rho,LM,RZ,sub_sub_eq_add_sub]
end
def lg (l i:ℕ):Ga 2 := ⟨!![ga l i,ge l i;ge l i,gd l i],![![0,0],![0,0],![gx l i,gy l i]],gc l i⟩
def ls (l i:ℕ):Ga 2 := ⟨!![gd l i,ge l i;ge l i,ga l i],![![0,0],![0,0],![gy l i,gx l i]],gc l i⟩
def pp (a b:ℕ):Ga 2 := ⟨!![pa a,0;0,pa b],fun k=>![pb a k,pb b k],pc a+pc b⟩
lemma lgo (l i):(lg l i).ok := Ga.okL _ ![![d2 l i 0,0],![d2 l i 1,d2 l i 2]] 0.000000000000000000000000000001 (by norm_num) (by simp [lg,ga,ge,gd,sq,mul_comm])
lemma lso (l i):(ls l i).ok := Ga.okL _ ![![d2 l i 1,d2 l i 2],![d2 l i 0,0]] 0.000000000000000000000000000001 (by norm_num) (by simp [ls,ga,ge,gd,sq,mul_comm])
lemma pap (a):0<pa a := (pg a).p
lemma ppo (a b):(pp a b).ok := ⟨by ext i j; fin_cases i <;> fin_cases j <;> rfl,_,lt_min (pap a) (pap b),fun x=>by
  --> ⊢ min (pa a) (pa b) * ∑ i, x i ^ 2 ≤ x ⬝ᵥ (pp a b).A.mulVec x
  simp [pp,Matrix.mulVec,dotProduct]; /-> ⊢ min (pa a) (pa b) * (x 0 ^ 2 + x 1 ^ 2) ≤ x 0 * (pa a * x 0) + x 1 * (pa b * x 1) -/ nlinarith [min_le_left (pa a) (pa b),min_le_right (pa a) (pa b),sq_nonneg (x 0),sq_nonneg (x 1)]⟩
lemma ppv (a b):tp (pe a) (pe b)=(pp a b).v (ppo a b) := by ext x; simp [pe,Q1g.vv,v2v,←Real.exp_add,pp,pg,Fin.sum_univ_three]; /-> x : S2  ⊢ (long) -/ ring
lemma lsv (l i):sw ((lg l i).v (lgo l i))=(ls l i).v (lso l i) := by ext x; simp [sw,v2v,lg,ls,Fin.sum_univ_three]; ring
def LV (l:ℕ):V2 := ∑ i∈range (ln l),d2 l i 5•(lg l i).v (lgo l i)
def LO (k l:ℕ):H2' := ∑ i∈range (ln l),d2 l i 5•OP (lgo l i) k
macro "lst" t:ident : tactic => `(tactic| (simp only [LV,LO,map_sum,map_smul,iL,ppv,lsv]; (try ins); simp [ov2,rv2,av2,gv2,ap,Ga.add,lg,ls,pp,Matrix.vecHead,Matrix.vecTail,$t:term]))
lemma LLi (l m):LL l m=⟪J2 (LV l),J2 (LV m)⟫ := by lst LL
lemma LSi (l m):LS l m=⟪J2 (LV l),J2 (sw (LV m))⟫ := by lst LS
lemma LAi (k l m):LA k l m=⟪LO k l,J2 (LV m)⟫ := by lst LA
lemma LGi (k l m):LG k l m=⟪LO k l,LO k m⟫ := by lst LG
lemma LRi (l m):LR l m=RF (LV l) (LV m) := by lst LR; sx; /-> ⊢ ∑ x ∈ range (ln l), ∑ i ∈ range (ln m), d2 l x 5 * (d2 m i 5 * r2 (ga l x + ga m i) (ge l x + ge m i) (gd l x + gd m i) 0 0 (gx l x + gx m i) 0 0 (gy l x + gy m i) (gc l x + gc m i)) = ∑ x ∈ range (ln m), ∑ i ∈ range (ln l), d2 m x 5 * (d2 l i 5 * r2 (ga l i + ga m x) (ge l i + ge m x) (gd l i + gd m x) 0 0 (gx l i + gx m x) 0 0 (gy l i + gy m x) (gc l i + gc m x)) -/ sp 1 0
lemma PLi (l a b):PL l a b=⟪J2 (LV l),J2 (tp (pe a) (pe b))⟫ := by lst PL
lemma PRi (l a b):PR l a b=RF (LV l) (tp (pe a) (pe b)) := by lst PR
lemma PAi (k l a b):PA k l a b=⟪LO k l,J2 (tp (pe a) (pe b))⟫ := by lst PA
def Sm (a b c d:ℕ):Prop := (pa a=pa c ∧ pa b=pa d ∧ pb a 2=pb c 2 ∧ pb b 2=pb d 2 ∧ pc a=pc c ∧ pc b=pc d) ∧ pb a 0^2+pb a 1^2=pb c 0^2+pb c 1^2 ∧ pb b 0^2+pb b 1^2=pb d 0^2+pb d 1^2 ∧ pb a 0*pb b 0+pb a 1*pb b 1=pb c 0*pb d 0+pb c 1*pb d 1
lemma Sm.s {a b c d} (h:Sm a b c d):Sm b a d c := by unfold Sm at *; grind
lemma memo {f:ℕ→ℕ→ℝ} (h:∀ a b c d,Sm a b c d → f a b=f c d) (t a b):(if same a b=1 ∧ need t (rA a b) (rB a b)=1 then (if need t (rA a b) (rB a b)=1 then f (rA a b) (rB a b) else 0) else f a b)=f a b := by
  refine ite_eq_right_iff.2 fun ⟨s,k⟩=>?_
  --> x✝ : same a b = 1 ∧ need t (rA a b) (rB a b) = 1;  s : same a b = 1;  k : need t (rA a b) (rB a b) = 1
  --> ⊢ (if need t (rA a b) (rB a b) = 1 then f (rA a b) (rB a b) else 0) = f a b
  rw [if_pos k]; refine (h _ _ _ _ ?_).symm
  --> ⊢ Sm a b (rA a b) (rB a b)
  simp only [same] at s; generalize rA a b=c at s ⊢; generalize rB a b=d at s ⊢
  --> c d : ℕ
  --> s : (if pa a = pa c ∧ pa b = pa d ∧ px a 2 = px c 2 ∧ px b 2 = px d 2 ∧ xy a a = xy c c ∧ xy b b = xy d d ∧ xy a b = xy c d then 1 else 0) = 1
  --> ⊢ Sm a b c d
  obtain ⟨a1,a2,a3,a4,a5,a6,a7⟩:=(Ne.ite_eq_left_iff one_ne_zero).1 s
  --> a1 : pa a = pa c;  a2 : pa b = pa d;  a3 : px a 2 = px c 2;  a4 : px b 2 = px d 2
  --> a5 : xy a a = xy c c;  a6 : xy b b = xy d d;  a7 : xy a b = xy c d
  clear s k h; simp only [xy] at a5 a6 a7; simp only [Sm,pb,pc,a1,a2,a3,a4,true_and]; /-> a5 : px a 0 * px a 0 + px a 1 * px a 1 = px c 0 * px c 0 + px c 1 * px c 1;  a6 : px b 0 * px b 0 + px b 1 * px b 1 = px d 0 * px d 0 + px d 1 * px d 1;  a7 : px a 0 * px b 0 + px a 1 * px b 1 = px c 0 * px d 0 + px c 1 * px d 1  ⊢ (long) -/ refine ⟨⟨?_,?_⟩,?_,?_,?_⟩ <;> grind
section
variable {a b c d:ℕ} (h:Sm a b c d)
include h
lemma Sm.o (A e D x y w):o2 A e D (pb a 0) (pb a 1) x (pb b 0) (pb b 1) y w=o2 A e D (pb c 0) (pb c 1) x (pb d 0) (pb d 1) y w := by simp only [o2,←sq,h.2]
lemma Sm.q (s t:ℝ):(s*pb a 0+t*pb b 0)^2+(s*pb a 1+t*pb b 1)^2=(s*pb c 0+t*pb d 0)^2+(s*pb c 1+t*pb d 1)^2 := by linear_combination s^2*h.2.1+t^2*h.2.2.1+2*s*t*h.2.2.2
lemma Sm.pl (l):PL l a b=PL l c d := by simp only [PL,h.1,h.o]
lemma Sm.pr (l):PR l a b=PR l c d := by
  have this (A e D t:ℝ):(((D+e)*pb a 0-(A+e)*pb b 0)/t)^2+(((D+e)*pb a 1-(A+e)*pb b 1)/t)^2=(((D+e)*pb c 0-(A+e)*pb d 0)/t)^2+(((D+e)*pb c 1-(A+e)*pb d 1)/t)^2:=by linear_combination h.q ((D+e)/t) (-(A+e)/t)
  simp only [PR,r2,h.1,h.o,this]
lemma Sm.pa' (k l):PA k l a b=PA k l c d := by
  have this (A e s f r x y:ℝ):A*(s*x+f*y)+e*(f*x+r*y)=(A*s+e*f)*x+(A*f+e*r)*y:=by ring
  have r:Rn k 0=0 ∧ Rn k 1=0:=⟨rfl,rfl⟩
  simp only [PA,a2,h.1,zero_add,h.o,r,sub_zero,this,←sq,h.q]
lemma Sm.z (k):Z0f k a b=Z0f k c d := by
  have this (e p x:ℝ):0-e*x/p= -(e/p)*x:=by ring
  simp only [Z0f,zw,za,zb0,zb1,zb2,zc,o1,h.1,h.2.1,h.2.2.1,this,←sq,h.q]
end
lemma Z0m (k a b):Z0 k a b=Z0f k a b := memo (f:=Z0f k) (fun _ _ _ _ h=>h.z k) ..
lemma Mum (k a b):Mu k a b=PL (4*k) a b := memo (f:=Muf k) (fun _ _ _ _ h=>h.pl _) ..
lemma Msm (k a b):Ms k a b=PY k a b+PY k b a := memo (f:=Msf k) (fun _ _ _ _ h=>by simp only [Msf,PY,h.pl,h.s.pl]) ..
lemma Mym (k a b):My k a b=PY k a b := memo (f:=Myf k) (fun _ _ _ _ h=>by simp only [Myf,PY,h.pl]) ..
lemma Mam (k a b):Ma k a b=Maf k a b := memo (f:=Maf k) (fun _ _ _ _ h=>by simp only [Maf,h.pa',h.pl]) ..
lemma Mrm (k a b):Mr k a b=PR (4*k+3) a b := memo (f:=Mrf k) (fun _ _ _ _ h=>h.pr _) ..
def PP (p r:ℕ):V2 := tp (ph p) (ph r)
lemma PPe (p r):PP p r=∑ a∈range n,C p a•∑ b∈range n,C r b•tp (pe a) (pe b) := by
  rw [PP,ph,map_sum,LinearMap.sum_apply]; simp only [map_smul,LinearMap.smul_apply]; /-> ⊢ ∑ x ∈ range n, C p x • (tp (pe x)) (ph r) = ∑ a ∈ range n, C p a • ∑ b ∈ range n, C r b • (tp (pe a)) (pe b) -/ simp only [ph,map_sum,map_smul]
lemma R4i (p r q s):R4 p r q s=RF (PP p r) (PP q s) := by
  let g a b c d:=RF (tp (pe a) (pe c)) (tp (pe b) (pe d))
  have e a b c d:g a b c d=S1 a b*S1 c d*kR (Ss a b+Ss c d) ((mm a b 0-mm c d 0)^2+(mm a b 1-mm c d 1)^2+(mm a b 2-mm c d 2)^2):=by
    rw [S1i,S1i,←tpi]; simp only [g,ppv,rv2,ov2,ap,r2]; congr 2 <;> simp [Ga.add,pp,Ss,mm] <;>
    (have:=add_pos (pap a) (pap b); have:=add_pos (pap c) (pap d); field_simp; try ring)
  have k a b c d:EQ (max a b) (min a b) (max c d) (min c d)=g a b c d:=by
    refine iz (f:=fun a b=>EQ a b (max c d) (min c d)) (g:=(g · · c d)) (fun a b=>by ic; simp only [tp_v]; ring) (fun a b h=>?_) a b
    --> h : b ≤ a  ⊢ EQ a b (max c d) (min c d) = g a b c d
    refine iz (fun a b=>by ic; simp only [tp_v]; ring) (fun c d k=>?_) c d
    --> k : d ≤ c  ⊢ EQ a b c d = g a b c d
    rw [e,EQ]; split_ifs with l
    --> l : c ≤ a
    --> ⊢ ER a b c d = S1 a b * S1 c d * kR (Ss a b + Ss c d) ((mm a b 0 - mm c d 0) ^ 2 + (mm a b 1 - mm c d 1) ^ 2 + (mm a b 2 - mm c d 2) ^ 2)
    · rw [ER,if_pos (by omega)]
    --> l : ¬c ≤ a
    --> ⊢ ER c d a b = S1 a b * S1 c d * kR (Ss a b + Ss c d) ((mm a b 0 - mm c d 0) ^ 2 + (mm a b 1 - mm c d 1) ^ 2 + (mm a b 2 - mm c d 2) ^ 2)
    · rw [ER,if_pos (by omega)]; congr 1; ring; /-> ⊢ kR (Ss c d + Ss a b) ((mm c d 0 - mm a b 0) ^ 2 + (mm c d 1 - mm a b 1) ^ 2 + (mm c d 2 - mm a b 2) ^ 2) = … -/ congr 1 <;> ring
  simp only [R4,R3,R2,R1,R0,min_le_max,if_true,k,g,PPe]; ins; sx; /-> ⊢ ∑ x ∈ range n, ∑ x_1 ∈ range n, ∑ x_2 ∈ range n, ∑ i ∈ range n, C p x * (C r x_1 * (C q x_2 * (C s i * (RF ((tp (pe x)) (pe x_1))) ((tp (pe x_2)) (pe i))))) = ∑ x ∈ range n, ∑ x_1 ∈ range n, ∑ x_2 ∈ range n, ∑ i ∈ range n, C q x * (C s x_1 * (C p x_2 * (C r i * (RF ((tp (pe x_2)) (pe i))) ((tp (pe x)) (pe x_1))))) -/ sp 2 2 0 0
def zg (k a i:ℕ):Q1g := ⟨za k a i,![zb0 k a i,zb1 k a i,zb2 k a i],zc k a i,by
  --> ⊢ 0 < za k a i
  have o:=(lgo (4*k) i).pos
  --> o : (lg (4 * k) i).A.PosDef
  have x:0<ga (4*k) i:=o.diag_pos (i:=0); have y:0<gd (4*k) i:=o.diag_pos (i:=1); have z:=o.det_pos; have:=pap a
  --> z : 0 < (lg (4 * k) i).A.det;  this : 0 < pa a
  simp [lg] at z; rw [za,sub_pos,div_lt_iff₀ (by positivity)]; /-> z : ge (4 * k) i * ge (4 * k) i < ga (4 * k) i * gd (4 * k) i  ⊢ ge (4 * k) i ^ 2 < gd (4 * k) i * (ga (4 * k) i + pa a) -/ nlinarith⟩
def ze (k a:ℕ):V1 := ∑ i∈range (ln (4*k)),zw k a i•(zg k a i).v
def us (k:ℕ) (z:Space):V1 := ∑ i∈range (ln (4*k)),d2 (4*k) i 5•(sl (lgo (4*k) i) z).v
lemma usv (k x z):(LV (4*k)).1 (x,z)=(us k z).1 x := by simp [LV,us,slv]
lemma zev (k a z):⟪J1 (us k z),J1 (pe a)⟫=(ze k a).1 z := by
  unfold us; ins; simp [ze]; sp 0; rw [pe,Q1g.ov,Q1g.vv,zw,o1,mul_assoc]; congr 3
  --> x✝ : x✝¹ ∈ range (ln (4 * k))
  --> ⊢ (((sl ⋯ z).b 0 + (pg a).b 0) * ((sl ⋯ z).b 0 + (pg a).b 0) + ((sl ⋯ z).b 1 + (pg a).b 1) * ((sl ⋯ z).b 1 + (pg a).b 1) + ((sl ⋯ z).b 2 + (pg a).b 2) * ((sl ⋯ z).b 2 + (pg a).b 2)) / ((sl ⋯ z).a + (pg a).a) + ((sl ⋯ z).c + (pg a).c) = ∑ k_1, (-((zg k a x✝¹).a * z.ofLp k_1 ^ 2) + 2 * ((zg k a x✝¹).b k_1 * z.ofLp k_1)) + (zg k a x✝¹).c
  simp [sl,lg,pg,zg,za,zb0,zb1,zb2,zc,Fin.sum_univ_three]; ring
lemma slt (f:Space→V1) (D:V2) (e:∀ x z,D.1 (x,z)=(f z).1 x) (a b):HI (fun z=>⟪J1 (f z),J1 a⟫*b.1 z) ⟪J2 D,J2 (tp a b)⟫ := by
  have i:=((de D).mul (de (tp a b))).int (μ:=volume)
  --> i : Integrable (fun x => ↑D x * ↑((tp a) b) x) volume
  refine (HI.of i.integral_prod_right).eq (fun z=>?_) ((J2i ..).trans (integral_prod_symm _ i))
  --> z : Space  ⊢ ⟪J1 (f z), J1 a⟫ * ↑b z = ∫ (x : Space), ↑D (x, z) * ↑((tp a) b) (x, z)
  rw [J1i,←integral_mul_const]; /-> ⊢ ∫ (a_1 : Space), ↑(f z) a_1 * ↑a a_1 * ↑b z = ∫ (x : Space), ↑D (x, z) * ↑((tp a) b) (x, z) -/ simp [e,mul_assoc]
lemma zei (k a b):⟪J2 (LV (4*k)),J2 (tp (pe a) b)⟫=⟪J1 (ze k a),J1 b⟫ := by rw [←(slt _ _ (usv k) _ _).2,J1i]; /-> ⊢ ∫ (x : Space), (fun z => ⟪J1 (us k z), J1 (pe a)⟫ * ↑b z) x = ∫ (x : Space), ↑(ze k a) x * ↑b x -/ simp only [zev]
lemma ZZi (k a b):ZZ k a b=⟪J1 (ze k a),J1 (ze k b)⟫ := iz (f:=Z0 k) (g:=fun a b=>⟪J1 (ze k a),J1 (ze k b)⟫) (fun _ _=>real_inner_comm ..) (fun a b h=>by
  --> ⊢ Z0 k a b = ⟪J1 (ze k a), J1 (ze k b)⟫
  simp only [ze,map_sum,map_smul,iL]; simp [iR,Q1g.ov,Z0m,Z0f,zg]) a b
def xe (k a:ℕ):V1 := ∑ b∈range n,Fe a b•ze k b
def xt (k a:ℕ):V1 := ∑ c∈range (nr k),Xi k a c•pe (ri k c)
def TS' (f:ℕ→V1):V2 := ∑ a∈range n,tp (pe a) (f a)
def AU (k:ℕ):H2' := LO 0 (4*k)+LO 1 (4*k)-J2 (TS' (xe k))
def io (g:V1):V1→ₗ[ℝ]ℝ := innerₗ _ (J1 g)∘ₗJ1
def aB:V1→ₗ[ℝ]V1→ₗ[ℝ]ℝ := hb-∑ p∈range M,∑ q∈range M,F p q•(io (ph p)).smulRight (io (ph q))
lemma aBv (f g):aB f g=hb f g-∑ p∈range M,∑ q∈range M,F p q*(⟪J1 f,J1 (ph p)⟫*⟪J1 g,J1 (ph q)⟫) := by simp [aB,io,real_inner_comm (J1 (ph _))]
lemma aBs (h:Facts) (f g):aB f g=aB g f := by
  simp only [aBv,hb,hk,LinearMap.add_apply,HF_s _ _ _ _ f g]; congr 1; rw [sum_comm]
  --> ⊢ ∑ y ∈ range M, ∑ x ∈ range M, F x y * (⟪J1 f, J1 (ph x)⟫ * ⟪J1 g, J1 (ph y)⟫) = ∑ p ∈ range M, ∑ q ∈ range M, F p q * (⟪J1 g, J1 (ph p)⟫ * ⟪J1 f, J1 (ph q)⟫)
  exact sum_congr rfl fun p a=>sum_congr rfl fun q b=>by rw [(fact% h 5) p (mem_range.1 a) q (mem_range.1 b)]; /-> p : ℕ;  a : p ∈ range M;  q : ℕ;  b : q ∈ range M  ⊢ F q p * (⟪J1 f, J1 (ph q)⟫ * ⟪J1 g, J1 (ph p)⟫) = F q p * (⟪J1 g, J1 (ph p)⟫ * ⟪J1 f, J1 (ph q)⟫) -/ ring
lemma aBp (h:Facts) (f):0≤aB f f := by rw [aBv]; /-> ⊢ 0 ≤ (hb f) f - ∑ p ∈ range M, ∑ q ∈ range M, F p q * (⟪J1 f, J1 (ph p)⟫ * ⟪J1 f, J1 (ph q)⟫) -/ linarith [onel h f]
lemma aBw (k) (f:Space→V1) (D:V2) (e:∀ x z,D.1 (x,z)=(f z).1 x):HI (fun z=>aB (f z) (us k z)) ⟪J2 D,AU k⟫ := by
  have a j:HI (fun z=>hk j (f z) (us k z)) ⟪J2 D,LO j (4*k)⟫:=by unfold us LO; ins; /-> ⊢ HI (fun z => ∑ x ∈ range (ln (4 * k)), d2 (4 * k) x 5 * ((hk j) (f z)) (sl ⋯ z).v) (∑ x ∈ range (ln (4 * k)), d2 (4 * k) x 5 * ⟪J2 D, OP ⋯ j⟫) -/ exact .sum _ fun i _=>(slw _ j f D e).cm _
  simp only [AU,inner_sub_right,inner_add_right,aBv,TS']; ins
  --> ⊢ HI (fun z => (hb (f z)) (us k z) - ∑ p ∈ range M, ∑ q ∈ range M, F p q * (⟪J1 (f z), J1 (ph p)⟫ * ⟪J1 (us k z), J1 (ph q)⟫)) (⟪J2 D, LO 0 (4 * k)⟫ + ⟪J2 D, LO 1 (4 * k)⟫ - ∑ i ∈ range n, ⟪J2 D, J2 ((tp (pe i)) (xe k i))⟫)
  refine ((a 0).add (a 1)).sub ((HI.sum _ fun a _=>slt f D e (pe a) (xe k a)).eq (fun z=>?_) rfl)
  --> z : Space  ⊢ … = ∑ i ∈ range n, ⟪J1 (f z), J1 (pe i)⟫ * ↑(xe k i) z
  unfold ph; ins; simp [zev,xe,Fe]; sx; /-> ⊢ ∑ x ∈ range M, ∑ x_1 ∈ range M, ∑ x_2 ∈ range n, ∑ i ∈ range n, F x x_1 * (C x i * ⟪J1 (f z), J1 (pe i)⟫ * (C x_1 x_2 * ↑(ze k x_2) z)) = ∑ x ∈ range n, ∑ x_1 ∈ range n, ∑ x_2 ∈ range M, ∑ i ∈ range M, ⟪J1 (f z), J1 (pe x)⟫ * (C x_2 x * F x_2 i * C i x_1 * ↑(ze k x_1) z) -/ sp 3 2 0 0
def YV (k:ℕ):V2 := ∑ t∈range 3,LV (4*k+1+t)
def RT (k:ℕ):V2 := YV k-TS' (xt k)
def RE (k:ℕ):H2' := AU k+J2 (LV (4*k+3))
lemma XSi (k a b):XS k a b=⟪J1 (xt k a),J1 (pe b)⟫ := by simp only [XS,xt,mz,S1i]; /-> ⊢ ∑ x ∈ range (nr k), Xi k a x * ⟪J1 (pe (ri k x)), J1 (pe b)⟫ = ⟪J1 (∑ c ∈ range (nr k), Xi k a c • pe (ri k c)), J1 (pe b)⟫ -/ ins
lemma XXi (k a b):XX k a b=⟪J1 (xt k a),J1 (xt k b)⟫ := by simp only [XX,mz,XSi]; rw [xt.eq_1 k b]; /-> ⊢ ∑ x ∈ range (nr k), Xi k b x * ⟪J1 (xt k a), J1 (pe (ri k x))⟫ = ⟪J1 (xt k a), J1 (∑ c ∈ range (nr k), Xi k b c • pe (ri k c))⟫ -/ ins
lemma PYi (k a b):PY k a b=⟪J2 (YV k),J2 (tp (pe a) (pe b))⟫ := by simp only [PY,YV,PLi]; /-> ⊢ ∑ x ∈ range 3, ⟪J2 (LV (4 * k + 1 + x)), J2 ((tp (pe a)) (pe b))⟫ = ⟪J2 (∑ t ∈ range 3, LV (4 * k + 1 + t)), J2 ((tp (pe a)) (pe b))⟫ -/ ins
lemma TSi (f g):⟪J2 (TS' f),J2 (TS' g)⟫=∑ a∈range n,∑ b∈range n,S1 a b*⟪J1 (f a),J1 (g b)⟫ := by simp only [TS',map_sum,sum_inner]; /-> ⊢ ∑ i ∈ range n, ⟪J2 ((tp (pe i)) (f i)), ∑ x ∈ range n, J2 ((tp (pe x)) (g x))⟫ = … -/ simp only [inner_sum,tpi,S1i]
lemma rerr (k):‖RE k-J2 (RT k)‖≤√(eA k 0)+√(eA k 1)+√(eF k) := by
  have a j:√(eA k j)=‖LO j (4*k)-J2 (LV (4*k+1+j))‖:=by rw [norm_eq_sqrt_real_inner,real_inner_sub_sub_self,eA,LGi,LAi,LLi]
  have b:√(eF k)=‖J2 (TS' (xe k))-J2 (TS' (xt k))‖:=by
    rw [norm_eq_sqrt_real_inner,real_inner_sub_sub_self,eF]; congr 1
    --> ⊢ ∑ a ∈ range n, ∑ b ∈ range n, S1 a b * (∑ c ∈ range n, Fe b c * FZ k a c - 2 * ∑ c ∈ range n, Fe a c * ZX k c b + XX k a b) = ⟪J2 (TS' (xe k)), J2 (TS' (xe k))⟫ - 2 * ⟪J2 (TS' (xe k)), J2 (TS' (xt k))⟫ + ⟪J2 (TS' (xt k)), J2 (TS' (xt k))⟫
    have x a b:ZX k a b=⟪J1 (ze k a),J1 (xt k b)⟫:=by simp only [ZX,mz,PU,Mum,PLi,zei,xt]; /-> ⊢ ∑ x ∈ range (nr k), Xi k b x * ⟪J1 (ze k a), J1 (pe (ri k x))⟫ = ⟪J1 (ze k a), J1 (∑ c ∈ range (nr k), Xi k b c • pe (ri k c))⟫ -/ ins
    simp only [TSi,xe,map_sum,map_smul,iR]; /-> ⊢ … = ∑ x ∈ range n, ∑ x_1 ∈ range n, S1 x x_1 * ∑ i ∈ range n, Fe x_1 i * ⟪∑ x_2 ∈ range n, Fe x x_2 • J1 (ze k x_2), J1 (ze k i)⟫ - 2 * ∑ x ∈ range n, ∑ x_1 ∈ range n, S1 x x_1 * ⟪∑ x_2 ∈ range n, Fe x x_2 • J1 (ze k x_2), J1 (xt k x_1)⟫ + ∑ a ∈ range n, ∑ b ∈ range n, S1 a b * ⟪J1 (xt k a), J1 (xt k b)⟫ -/ simp only [iL,FZ,ZZi,XXi,x,mul_add,mul_sub,sum_add_distrib,sum_sub_distrib,mul_left_comm _ (2:ℝ),←mul_sum]
  rw [a,a,b]; refine le_trans (le_of_eq ?_) (norm_sub_le_of_le (norm_add_le _ _) le_rfl); congr 1
  --> ⊢ RE k - J2 (RT k) = LO 0 (4 * k) - J2 (LV (4 * k + 1 + 0)) + (LO 1 (4 * k) - J2 (LV (4 * k + 1 + 1))) - (J2 (TS' (xe k)) - J2 (TS' (xt k)))
  simp [RE,RT,AU,YV,sum_range_succ]; /-> ⊢ LO 0 (4 * k) + LO 1 (4 * k) - J2 (TS' (xe k)) + J2 (LV (4 * k + 3)) - (J2 (LV (4 * k + 1)) + J2 (LV (4 * k + 1 + 1)) + J2 (LV (4 * k + 1 + 2)) - J2 (TS' (xt k))) = LO 0 (4 * k) - J2 (LV (4 * k + 1)) + … - (J2 (TS' (xe k)) - J2 (TS' (xt k))) -/ abel
lemma NRi (k):NR k=⟪J2 (RT k),J2 (RT k)⟫+⟪J2 (RT k),J2 (sw (RT k))⟫ := by
  have e:NR k=(⟪J2 (YV k),J2 (YV k)⟫+⟪J2 (YV k),J2 (sw (YV k))⟫)-2*(⟪J2 (YV k),J2 (TS' (xt k))⟫+⟪J2 (YV k),J2 (sw (TS' (xt k)))⟫)+(⟪J2 (TS' (xt k)),J2 (TS' (xt k))⟫+⟪J2 (TS' (xt k)),J2 (sw (TS' (xt k)))⟫):=by
    rw [NR]; refine congrArg₂ _ (congrArg₂ _ ?_ ?_) ?_
    --> ⊢ ∑ s ∈ range 3, ∑ t ∈ range 3, (LL (4 * k + 1 + s) (4 * k + 1 + t) + LS (4 * k + 1 + s) (4 * k + 1 + t)) = …
    · simp only [YV,map_sum,sum_inner]; /-> ⊢ … = ∑ i ∈ range 3, ⟪J2 (LV (4 * k + 1 + i)), ∑ x ∈ range 3, J2 (LV (4 * k + 1 + x))⟫ + ∑ i ∈ range 3, ⟪J2 (LV (4 * k + 1 + i)), ∑ x ∈ range 3, J2 (sw (LV (4 * k + 1 + x)))⟫ -/ simp only [inner_sum,LLi,LSi,sum_add_distrib]
    --> ⊢ (2 * ∑ a ∈ range n, ∑ c ∈ range (nr k), if Xi k a c = 0 then 0 else Xi k a c * Ms k a (ri k c)) = …
    · simp only [mz,TS',xt]; ins; /-> ⊢ 2 * ∑ x ∈ range n, ∑ x_1 ∈ range (nr k), Xi k x x_1 * Ms k x (ri k x_1) = 2 * (∑ x ∈ range n, ∑ x_1 ∈ range (nr k), Xi k x x_1 * ⟪J2 (YV k), J2 ((tp (pe x)) (pe (ri k x_1)))⟫ + ∑ x ∈ range n, ∑ x_1 ∈ range (nr k), Xi k x x_1 * ⟪J2 (YV k), J2 (sw ((tp (pe x)) (pe (ri k x_1))))⟫) -/ simp only [Msm,PYi,swt,mul_add,sum_add_distrib]
    --> ⊢ ∑ a ∈ range n, ∑ b ∈ range n, (S1 a b * XX k a b + XS k b a * XS k a b) = ⟪J2 (TS' (xt k)), J2 (TS' (xt k))⟫ + …
    · rw [TSi]; simp only [TS',map_sum,sum_inner]; /-> ⊢ … = ∑ a ∈ range n, ∑ b ∈ range n, S1 a b * ⟪J1 (xt k a), J1 (xt k b)⟫ + ∑ i ∈ range n, ⟪J2 ((tp (pe i)) (xt k i)), ∑ x ∈ range n, J2 (sw ((tp (pe x)) (xt k x)))⟫ -/ simp only [inner_sum,swt,tpi,XXi,XSi,sum_add_distrib,real_inner_comm (J1 (pe _)) (J1 (xt k _))]
  have x:=swi (TS' (xt k)) (YV k); rw [real_inner_comm] at x
  --> x : ⟪J2 (YV k), J2 (sw (TS' (xt k)))⟫ = ⟪J2 (TS' (xt k)), J2 (sw (YV k))⟫
  simp only [e,RT,map_sub,inner_sub_left,inner_sub_right]; linarith [real_inner_comm (J2 (YV k)) (J2 (TS' (xt k)))]
lemma O0i (k p r):O0 k p r=⟪J2 (RT k),J2 (PP p r)⟫ := by
  rw [PPe]; ins; /-> ⊢ O0 k p r = ∑ x ∈ range n, C p x * ∑ x_1 ∈ range n, C r x_1 * ⟪J2 (RT k), J2 ((tp (pe x)) (pe x_1))⟫ -/ simp only [O0,Q0,Mym,RT,map_sub,inner_sub_left,TS',map_sum,sum_inner,tpi,PYi,XSi,S1i]
lemma O1i (k p r):O1 k p r=⟪RE k,J2 (PP p r)⟫ := by
  have q a b:Q1 k a b=⟪RE k,J2 (tp (pe a) (pe b))⟫:=by
    simp only [Q1,Mam,Maf,P1,P0,RE,AU,inner_add_left,inner_sub_left,TS',map_sum,sum_inner,tpi,PAi,PLi,zei,S1i]; unfold xe; ins; ring
  rw [PPe]; ins; /-> ⊢ O1 k p r = ∑ x ∈ range n, C p x * ∑ x_1 ∈ range n, C r x_1 * ⟪RE k, J2 ((tp (pe x)) (pe x_1))⟫ -/ simp only [O1,q]
lemma O2i (k p r):O2 k p r=RF (LV (4*k+3)) (PP p r) := by rw [PPe]; ins; /-> ⊢ O2 k p r = ∑ x ∈ range n, C p x * ∑ x_1 ∈ range n, C r x_1 * (RF (LV (4 * k + 3))) ((tp (pe x)) (pe x_1)) -/ simp only [O2,Q2,Mrm,PRi]
lemma AUi (k):⟪J2 (LV (4*k)),AU k⟫=LA 0 (4*k) (4*k)+LA 1 (4*k) (4*k)-∑ a∈range n,FZ k a a := by
  simp only [AU,inner_add_right,inner_sub_right,LAi,real_inner_comm (LO _ _),TS',xe]; ins; simp only [zei,FZ,ZZi]; congr 1; sp 0 0; /-> x✝² : x✝³ ∈ range n;  x✝ : x✝¹ ∈ range n  ⊢ Fe x✝³ x✝¹ * ⟪J1 (ze k x✝³), J1 (ze k x✝¹)⟫ = Fe x✝³ x✝¹ * ⟪J1 (ze k x✝¹), J1 (ze k x✝³)⟫ -/ rw [real_inner_comm]
end
section
open Numerics Sum
section
variable {ι:Type} [Fintype ι] [DecidableEq ι]
def L1 (e:ι→V1):(ι→ℝ)→ₗ[ℝ]V1 := Fintype.linearCombination ℝ e
lemma L1v (e:ι→V1) (x):L1 e x=∑ p,x p•e p := rfl
def L2 (e:ι→V1):T2 ι→ₗ[ℝ]V2 := ⟨⟨fun y=>∑ p,∑ r,y p r•tp (e p) (e r),by simp [add_smul,sum_add_distrib]⟩,by simp [smul_sum,mul_smul]⟩
lemma L2v (e:ι→V1) (y):L2 e y=∑ p,∑ r,y p r•tp (e p) (e r) := rfl
def ON (e:ι→V1):Prop := ∀ p q,⟪J1 (e p),J1 (e q)⟫=if p=q then 1 else 0
variable {e:ι→V1}
lemma ON.c (o:ON e) (y p r):⟪J2 (L2 e y),J2 (tp (e p) (e r))⟫=y p r := by rw [L2v]; ins; /-> ⊢ ∑ x, ∑ x_1, y x x_1 * ⟪J2 ((tp (e x)) (e x_1)), J2 ((tp (e p)) (e r))⟫ = y p r -/ simp [tpi,o _ _]
lemma ON.d (o:ON e) (y z):⟪J2 (L2 e y),J2 (L2 e z)⟫=D2 z y := by rw [L2v e z]; ins; /-> ⊢ ∑ x, ∑ x_1, z x x_1 * ⟪J2 ((L2 e) y), J2 ((tp (e x)) (e x_1))⟫ = D2 z y -/ simp only [o.c,D2]
lemma ON.hi (o:ON e) (p q):HI (fun x=>(e p).1 x*(e q).1 x) (if p=q then 1 else 0) := ⟨((ni _).d.mul (ni _).d).int,by rw [←J1i,o]⟩
lemma swL (y):sw (L2 e y)=L2 e (tr y) := by simp only [L2v,map_sum,map_smul,swt]; /-> ⊢ ∑ x, ∑ x_1, y x x_1 • (tp (e x_1)) (e x) = ∑ p, ∑ r, tr y p r • (tp (e p)) (e r) -/ exact sum_comm
lemma aineq (h:Facts) (o:ON e) (y:T2 ι) (k) (s:ℝ):2*s*⟪J2 (L2 e y),AU k⟫-s^2*⟪J2 (LV (4*k)),AU k⟫≤∑ r,aB (L1 e (y · r)) (L1 e (y · r)) := by
  let f z:=∑ r,(e r).1 z•L1 e (y · r)
  have a:HI (fun z=>aB (f z) (f z)) (∑ r,aB (L1 e (y · r)) (L1 e (y · r))):=
    (HI.su fun p=>HI.su fun q=>(o.hi p q).cm (aB (L1 e (y · q)) (L1 e (y · p)))).eq (fun z=>by simp only [f]; ins; sx; sp 0 0) (by simp)
  have b:=aBw k f (L2 e y) fun x z=>by simp [L2v,f,L1v]; sx; /-> x z : Space  ⊢ ∑ c, ∑ c_1, y c c_1 * (↑(e c) x * ↑(e c_1) z) = ∑ x_1, ∑ i, ↑(e x_1) z * (y i x_1 * ↑(e i) x) -/ sp 1 0
  --> b : HI (fun z => (aB (f z)) (us k z)) ⟪J2 ((L2 e) y), AU k⟫
  have:=((a.sub (b.cm (2*s))).add ((aBw k _ _ (usv k)).cm (s^2))).nn (.of_forall fun z=>by
    --> z : Space  ⊢ 0 ≤ (aB (f z)) (f z) - 2 * s * (aB (f z)) (us k z) + s ^ 2 * (aB (us k z)) (us k z)
    have:=aBp h (f z-s•us k z); simp only [map_sub,LinearMap.sub_apply,map_smul,LinearMap.smul_apply,smul_eq_mul,aBs h (us k z) (f z)] at this; /-> this : 0 ≤ (aB (f z)) (f z) - s * (aB (f z)) (us k z) - s * ((aB (f z)) (us k z) - s * (aB (us k z)) (us k z)) -/ linarith)
  --> this : 0 ≤ ∑ r, (aB ((L1 e) fun x => y x r)) ((L1 e) fun x => y x r) - 2 * s * ⟪J2 ((L2 e) y), AU k⟫ + s ^ 2 * ⟪J2 (LV (4 * k)), AU k⟫
  linarith
end
abbrev PM := Fin M
def m2 (f:ℕ→ℕ→ℝ):T2 PM := fun p q=>f p q
def m4 (f:ℕ→ℕ→ℕ→ℕ→ℝ):T4 PM := fun p r q s=>f p r q s
def pf (p:PM):V1 := ph p
def aQ {ι:Type} [Fintype ι] (e:ι→V1) (x:ι→ℝ):ℝ := aB (L1 e x) (L1 e x)
section
variable {O:Type} [Fintype O] [DecidableEq O] {e:PM⊕O→V1}
def wQ (e:PM⊕O→V1) (y:T2 (PM⊕O)):ℝ := VF (L2 e y) (L2 e y)-F4 (m4 V) (r2' y)
lemma band (h:Facts) (p r a:PM) (f:ℕ→ℝ) (z:∀ b,X p r a b=0 ∧ ts p r a b=0 ∧ tu p r a b=0 → f b=0):∑ b∈range (bln p r a),f (blo p r a+b)=∑ b:PM,f b := by
  have u:=(fact% h 21) p p.2 r r.2 a a.2
  --> u : blo ↑p ↑r ↑a + bln ↑p ↑r ↑a ≤ M
  rw [←sum_range,←Nat.add_sub_cancel_left (n:=blo p r a) (m:=bln p r a),←sum_Ico_eq_sum_range]
  --> ⊢ ∑ k ∈ Ico (blo ↑p ↑r ↑a) (blo ↑p ↑r ↑a + bln ↑p ↑r ↑a), f k = ∑ i ∈ range M, f i
  exact sum_subset (fun b k=>by simp at k ⊢; omega) fun b k n=>z b (((fact% h 22) p p.2 r r.2 a a.2 b (mem_range.1 k)).resolve_left (mt mem_Ico.2 n))
lemma XRb (h:Facts) (q s:PM) (p r):XR q s p r=∑ a:PM,∑ b:PM,X q s a b*R4 p r a b := by rw [XR,sum_range]; /-> ⊢ ∑ i, ∑ b ∈ range (bln ↑q ↑s ↑i), X (↑q) (↑s) (↑i) (blo ↑q ↑s ↑i + b) * R4 p r (↑i) (blo ↑q ↑s ↑i + b) = … -/ exact sum_congr rfl fun a _=>band h q s a (fun b=>X q s a b*R4 p r a b) fun _ z=>by simp [z]
lemma V0b (h:Facts) (p r:PM) (q s):V0 p r q s=2*X p r q s-∑ a:PM,∑ b:PM,X p r a b*XR q s a b := by rw [V0,sum_range]; /-> ⊢ 2 * X (↑p) (↑r) q s - ∑ i, ∑ b ∈ range (bln ↑p ↑r ↑i), X (↑p) (↑r) (↑i) (blo ↑p ↑r ↑i + b) * XR q s (↑i) (blo ↑p ↑r ↑i + b) = … -/ exact congrArg _ (sum_congr rfl fun a _=>band h p r a (fun b=>X p r a b*XR q s a b) fun _ z=>by simp [z])
lemma H1b (h:Facts) (q s:PM) (p r):H1 q s p r=∑ a:PM,∑ b:PM,ts q s a b*V p r a b := by rw [H1,sum_range]; /-> ⊢ ∑ i, ∑ b ∈ range (bln ↑q ↑s ↑i), ts (↑q) (↑s) (↑i) (blo ↑q ↑s ↑i + b) * V p r (↑i) (blo ↑q ↑s ↑i + b) = … -/ exact sum_congr rfl fun a _=>band h q s a (fun b=>ts q s a b*V p r a b) fun _ z=>by simp [z]
lemma H2b (h:Facts) (q s:PM) (p r):H2 q s p r=∑ a:PM,∑ b:PM,tu q s a b*V p r a b := by rw [H2,sum_range]; /-> ⊢ ∑ i, ∑ b ∈ range (bln ↑q ↑s ↑i), tu (↑q) (↑s) (↑i) (blo ↑q ↑s ↑i + b) * V p r (↑i) (blo ↑q ↑s ↑i + b) = … -/ exact sum_congr rfl fun a _=>band h q s a (fun b=>tu q s a b*V p r a b) fun _ z=>by simp [z]
lemma Hsb (h:Facts) (q s:PM) (p r):Hs q s p r=∑ a:PM,∑ b:PM,ts q s a b*V p r a b := by
  unfold Hs Ht; split_ifs
  --> h✝ : ↑q ≤ ↑s  ⊢ H1 (↑q) (↑s) p r = ∑ a, ∑ b, ts ↑q ↑s ↑a ↑b * V p r ↑a ↑b
  · exact H1b h q s p r
  --> h✝¹ : ¬↑q ≤ ↑s;  h✝ : ↑s ≤ ↑q  ⊢ -H1 (↑s) (↑q) p r = ∑ a, ∑ b, ts ↑q ↑s ↑a ↑b * V p r ↑a ↑b
  · simp only [H1b h,←sum_neg_distrib,ts,tt]; /-> ⊢ ∑ x, ∑ x_1, -((dt ↑x ↑x_1 ↑s ↑q - dt ↑x_1 ↑x ↑s ↑q - dt ↑x ↑x_1 ↑q ↑s + dt ↑x_1 ↑x ↑q ↑s + dt ↑s ↑q ↑x ↑x_1 - dt ↑q ↑s ↑x ↑x_1 - dt ↑s ↑q ↑x_1 ↑x + dt ↑q ↑s ↑x_1 ↑x) * V p r ↑x ↑x_1) = ∑ a, ∑ b, (dt ↑a ↑b ↑q ↑s - dt ↑b ↑a ↑q ↑s - dt ↑a ↑b ↑s ↑q + dt ↑b ↑a ↑s ↑q + dt ↑q ↑s ↑a ↑b - dt ↑s ↑q ↑a ↑b - dt ↑q ↑s ↑b ↑a + dt ↑s ↑q ↑b ↑a) * V p r ↑a ↑b -/ sp 0 0
  --> h✝¹ : ¬↑q ≤ ↑s;  h✝ : ¬↑s ≤ ↑q  ⊢ -0 = ∑ a, ∑ b, ts ↑q ↑s ↑a ↑b * V p r ↑a ↑b
  · omega
lemma Lpf (y):L2 pf y=∑ p:PM,∑ r:PM,y p r•PP p r := rfl
lemma vineq (h:Facts) (o:ON e) (i:∀ p,e (inl p)=ph p) (y k) (s:ℝ):2*s*(⟪J2 (L2 e y),J2 (LV (4*k+3))⟫+D2 (m2 (gg k)) (r2' y)-D2 (m2 (O1 k)) (r2' y))-s^2*(LR (4*k+3) (4*k+3)+∑ p∈range M,∑ r∈range M,t0 k p r*(O2 k p r+mW k p r))≤wQ e y := by
  have c (p r:PM):⟪J2 (L2 e y),J2 (PP p r)⟫=r2' y p r:=by rw [PP,←i,←i,o.c]; /-> ⊢ y (inl p) (inl r) = r2' y p r -/ rfl
  obtain ⟨x,hx⟩:∃ x:PM→PM→V2,∀ p r,x p r=∑ q:PM,∑ s:PM,X p r q s•PP q s:=⟨_,fun _ _=>rfl⟩
  obtain ⟨W,hW⟩:∃ W,W=LV (4*k+3)+∑ p:PM,∑ r:PM,t0 k p r•PP p r:=⟨_,rfl⟩
  obtain ⟨U,hU⟩:∃ U,U=∑ p,∑ r,r2' y p r•x p r:=⟨_,rfl⟩
  have m p r:RF W (PP p r)=mW k p r:=by rw [hW,map_add,LinearMap.add_apply]; ins; /-> ⊢ (RF (LV (4 * k + 3))) (PP p r) + ∑ x, ∑ x_1, t0 k ↑x ↑x_1 * (RF (PP ↑x ↑x_1)) (PP p r) = mW k p r -/ simp only [mW,O2i,R4i,sum_range]
  have a:RF W W=LR (4*k+3) (4*k+3)+∑ p∈range M,∑ r∈range M,t0 k p r*(O2 k p r+mW k p r):=by
    nth_rw 2 [hW]; rw [map_add,RFs W]; ins; simp only [m]; rw [hW,map_add]; ins; simp only [LRi,O2i,sum_range]; sd; /-> ⊢ (RF (LV (4 * k + 3))) (LV (4 * k + 3)) + ∑ x, ∑ x_1, t0 k ↑x ↑x_1 * (RF (LV (4 * k + 3))) (PP ↑x ↑x_1) + ∑ x, ∑ x_1, t0 k ↑x ↑x_1 * mW k ↑x ↑x_1 = (RF (LV (4 * k + 3))) (LV (4 * k + 3)) + (∑ x, ∑ x_1, t0 k ↑x ↑x_1 * (RF (LV (4 * k + 3))) (PP ↑x ↑x_1) + ∑ x, ∑ x_1, t0 k ↑x ↑x_1 * mW k ↑x ↑x_1) -/ ring
  have b:⟪J2 (L2 e y),J2 W⟫-RF W U=⟪J2 (L2 e y),J2 (LV (4*k+3))⟫+D2 (m2 (gg k)) (r2' y)-D2 (m2 (O1 k)) (r2' y):=by
    simp only [hU,hx]; ins; simp only [m]; rw [hW,map_add,inner_add_right]; ins; simp only [c,D2,m2,gg,sum_range,mul_comm (r2' y _ _)]; sd; /-> ⊢ … + ∑ x, ∑ x_1, t0 k ↑x ↑x_1 * r2' y x x_1 - ∑ x, ∑ x_1, (∑ x_2, ∑ x_3, X ↑x ↑x_1 ↑x_2 ↑x_3 * mW k ↑x_2 ↑x_3) * r2' y x x_1 = ⟪J2 ((L2 e) y), J2 (LV (4 * k + 3))⟫ + (∑ x, ∑ x_1, O1 k ↑x ↑x_1 * r2' y x x_1 + ∑ x, ∑ x_1, t0 k ↑x ↑x_1 * r2' y x x_1 - ∑ x, ∑ x_1, (∑ i, ∑ i_1, X ↑x ↑x_1 ↑i ↑i_1 * mW k ↑i ↑i_1) * r2' y x x_1) - ∑ p, ∑ q, O1 k ↑p ↑q * r2' y p q -/ ring
  have v (p r q s:PM):V0 p r q s=2*X p r q s-RF (x q s) (x p r):=by
    rw [hx,hx]; ins; simp only [V0b h,XRb h,R4i]; congr 1; sp 0 0; congr 1; sp 0 0; /-> x✝⁶ : x✝⁷ ∈ univ;  x✝⁴ : x✝⁵ ∈ univ;  x✝² : x✝³ ∈ univ;  x✝ : x✝¹ ∈ univ  ⊢ X ↑q ↑s ↑x✝³ ↑x✝¹ * (RF (PP ↑x✝⁷ ↑x✝⁵)) (PP ↑x✝³ ↑x✝¹) = X ↑q ↑s ↑x✝³ ↑x✝¹ * (RF (PP ↑x✝³ ↑x✝¹)) (PP ↑x✝⁷ ↑x✝⁵) -/ rw [RFs]
  have vs (p r q s:PM):Vs p r q s=V0 p r q s:=by
    unfold Vs Vt; split_ifs
    --> h✝ : ↑q ≤ ↑p  ⊢ V0 ↑p ↑r ↑q ↑s = V0 ↑p ↑r ↑q ↑s
    · rfl
    --> h✝¹ : ¬↑q ≤ ↑p;  h✝ : ↑p ≤ ↑q  ⊢ V0 ↑q ↑s ↑p ↑r = V0 ↑p ↑r ↑q ↑s
    · rw [v,v,RFs,Numerics.X,Numerics.X,max_comm,min_comm]
    --> h✝¹ : ¬↑q ≤ ↑p;  h✝ : ¬↑p ≤ ↑q  ⊢ 0 = V0 ↑p ↑r ↑q ↑s
    · omega
  have d:F4 (m4 V) (r2' y)=F4 (m4 V0) (r2' y):=by
    have:F4 (m4 V0) (r2' y)=F4 (fl (m4 V0)) (r2' y):=by unfold F4 fl; /-> ⊢ ∑ p, ∑ r, ∑ q, ∑ s, m4 V0 p r q s * (r2' y p r * r2' y q s) = ∑ p, ∑ r, ∑ q, ∑ s, m4 V0 q s p r * (r2' y p r * r2' y q s) -/ sp 2 2 0 0
    simp only [F4,m4,V,vs,fl,div_mul_eq_mul_div,←sum_div] at this ⊢; sd; /-> this : ∑ p, ∑ r, ∑ q, ∑ s, V0 ↑p ↑r ↑q ↑s * (r2' y p r * r2' y q s) = ∑ p, ∑ r, ∑ q, ∑ s, V0 ↑q ↑s ↑p ↑r * (r2' y p r * r2' y q s)  ⊢ (∑ x, ∑ x_1, ∑ x_2, ∑ x_3, V0 ↑x ↑x_1 ↑x_2 ↑x_3 * (r2' y x x_1 * r2' y x_2 x_3) + ∑ x, ∑ x_1, ∑ x_2, ∑ x_3, V0 ↑x_2 ↑x_3 ↑x ↑x_1 * (r2' y x x_1 * r2' y x_2 x_3)) / 2 = ∑ p, ∑ r, ∑ q, ∑ s, V0 ↑p ↑r ↑q ↑s * (r2' y p r * r2' y q s) -/ linarith
  have f:F4 (m4 V0) (r2' y)=2*⟪J2 (L2 e y),J2 U⟫-RF U U:=by
    simp only [F4,m4,v,hU]; sd; ins; refine congrArg₂ _ ?_ ?_
    --> ⊢ ∑ x, ∑ x_1, ∑ x_2, ∑ x_3, 2 * X ↑x ↑x_1 ↑x_2 ↑x_3 * (r2' y x x_1 * r2' y x_2 x_3) = 2 * ∑ x_1, ∑ x_2, r2' y x_1 x_2 * ⟪J2 ((L2 e) y), J2 (x x_1 x_2)⟫
    · simp only [hx]; ins; simp only [c]; sx; /-> ⊢ … = ∑ x, ∑ x_1, ∑ x_2, ∑ i, 2 * (r2' y x x_1 * (X ↑x ↑x_1 ↑x_2 ↑i * r2' y x_2 i)) -/ sp 0 0 0 0
    --> ⊢ ∑ x_1, ∑ x_2, ∑ x_3, ∑ x_4, (RF (x x_3 x_4)) (x x_1 x_2) * (r2' y x_1 x_2 * r2' y x_3 x_4) = ∑ x_1, ∑ x_2, r2' y x_1 x_2 * ∑ x_3, ∑ x_4, r2' y x_3 x_4 * (RF (x x_3 x_4)) (x x_1 x_2)
    · sx; /-> ⊢ … = ∑ x_1, ∑ x_2, ∑ x_3, ∑ i, r2' y x_1 x_2 * (r2' y x_3 i * (RF (x x_3 i)) (x x_1 x_2)) -/ sp 0 0 0 0
  have:=baz (L2 e y) (U+s•W)
  --> this : 2 * ⟪J2 ((L2 e) y), J2 (U + s • W)⟫ - (RF (U + s • W)) (U + s • W) ≤ (VF ((L2 e) y)) ((L2 e) y)
  simp only [map_add,LinearMap.add_apply,inner_add_right] at this; ins at this; rw [RFs U W] at this
  --> this : 2 * (⟪J2 ((L2 e) y), J2 U⟫ + s * ⟪J2 ((L2 e) y), J2 W⟫) - ((RF U) U + s * (RF W) U + (s * (RF W) U + s * (s * (RF W) W))) ≤ (VF ((L2 e) y)) ((L2 e) y)
  rw [←a,←b,wQ,d,f]; /-> ⊢ 2 * s * (⟪J2 ((L2 e) y), J2 W⟫ - (RF W) U) - s ^ 2 * (RF W) W ≤ (VF ((L2 e) y)) ((L2 e) y) - (2 * ⟪J2 ((L2 e) y), J2 U⟫ - (RF U) U) -/ linarith
lemma ddp (h:Facts) (k):0<dd k := by unfold dd; split_ifs; /-> h✝ : k = 0  ⊢ 0 < dv -/ exacts [h.2.1.1,h.2.1.2.1]
lemma pairI (h:Facts) (o:ON e) (i:∀ p,e (inl p)=ph p) (y:T2 (PM⊕O)) (k) (K:k<2):(D2 (m2 (gg k)) (r2' y)+D2 (m2 (gg k)) (r2' (tr y)))^2/ka k≤hP (aQ e) (wQ e) (dd k) y+hP (aQ e) (wQ e) (dd k) (tr y) := by
  have op:ON pf:=orthonormal_iff_ite.1 (phon h)
  have c (p r:PM):⟪J2 (L2 e y),J2 (PP p r)⟫=r2' y p r:=by rw [PP,←i,←i,o.c]; rfl
  have c' z:⟪J2 (L2 e y),J2 (L2 pf z)⟫=D2 z (r2' y):=by rw [Lpf]; ins; /-> ⊢ ∑ x, ∑ x_1, z x x_1 * ⟪J2 ((L2 e) y), J2 (PP ↑x ↑x_1)⟫ = D2 z (r2' y) -/ simp only [c,D2]
  obtain ⟨Z,hZ⟩:∃ Z,Z=L2 e y-L2 pf (r2' y):=⟨_,rfl⟩
  have z0 z:⟪J2 Z,J2 (L2 pf z)⟫=0:=by rw [hZ,map_sub,inner_sub_left,c',op.d,sub_self]
  have zn:‖J2 Z‖^2≤∑ p,∑ r,y (inr p) r^2+∑ p,∑ r,tr y (inr p) r^2:=by
    rw [←real_inner_self_eq_norm_sq,hZ,map_sub,real_inner_sub_sub_self,c',op.d,o.d]
    --> ⊢ D2 y y - 2 * D2 (r2' y) (r2' y) + D2 (r2' y) (r2' y) ≤ …
    simp only [D2,←sq,tr,r2',Fintype.sum_sum_type,sum_add_distrib]
    --> ⊢ ∑ a₁, ∑ a₁_1, y (inl a₁) (inl a₁_1) ^ 2 + ∑ a₂, ∑ a₁, y (inr a₂) (inl a₁) ^ 2 + (∑ a₁, ∑ a₂, y (inl a₁) (inr a₂) ^ 2 + ∑ a₂, ∑ a₂_1, y (inr a₂) (inr a₂_1) ^ 2) - 2 * ∑ a₁, ∑ a₁_1, y (inl a₁) (inl a₁_1) ^ 2 + ∑ a₁, ∑ a₁_1, y (inl a₁) (inl a₁_1) ^ 2 ≤ ∑ a₂, ∑ a₁, y (inr a₂) (inl a₁) ^ 2 + ∑ a₂, ∑ a₂_1, y (inr a₂) (inr a₂_1) ^ 2 + (∑ x, ∑ a₁, y (inl a₁) (inr x) ^ 2 + ∑ x, ∑ a₂, y (inr a₂) (inr x) ^ 2)
    linarith [show 0≤∑ p,∑ r,y (inr r) (inr p)^2 by positivity,show ∑ p,∑ r,y (inl p) (inr r)^2=∑ r,∑ p,y (inl p) (inr r)^2 from sum_comm]
  have re z:D2 (m2 (O1 k)) z=⟪J2 (L2 pf z),RE k⟫:=by rw [real_inner_comm,Lpf]; ins; simp only [D2,m2,O1i]; /-> ⊢ ∑ x, ∑ x_1, ⟪RE k, J2 (PP ↑x ↑x_1)⟫ * z x x_1 = ∑ x, ∑ x_1, z x x_1 * ⟪RE k, J2 (PP ↑x ↑x_1)⟫ -/ sp 0 0
  have nb:|⟪J2 Z,RE k⟫+⟪J2 (sw Z),RE k⟫|≤‖J2 Z‖*nrm k:=by
    obtain ⟨w,hw⟩:∃ w:T2 PM,∀ p r,w p r=O0 k p r+O0 k r p:=⟨_,fun _ _=>rfl⟩
    have a:⟪J2 (RT k)+J2 (sw (RT k)),J2 (L2 pf w)⟫=D2 w w:=by rw [Lpf]; ins; /-> ⊢ ∑ x, ∑ x_1, w x x_1 * ⟪J2 (RT k) + J2 (sw (RT k)), J2 (PP ↑x ↑x_1)⟫ = D2 w w -/ simp only [D2,inner_add_left,swi,hw,O0i,PP,swt]
    have b:‖J2 (RT k)+J2 (sw (RT k))-J2 (L2 pf w)‖=√(2*NR k-∑ p∈range M,∑ r∈range M,(O0 k p r+O0 k r p)^2):=by
      rw [norm_eq_sqrt_real_inner,real_inner_sub_sub_self,a,op.d,real_inner_add_add_self,swi,sww,NRi]; congr 1; simp only [sum_range,D2,hw,sq]; /-> ⊢ ⟪J2 (RT k), J2 (RT k)⟫ + 2 * ⟪J2 (RT k), J2 (sw (RT k))⟫ + ⟪J2 (RT k), J2 (RT k)⟫ - 2 * ∑ x, ∑ x_1, (O0 k ↑x ↑x_1 + O0 k ↑x_1 ↑x) * (O0 k ↑x ↑x_1 + O0 k ↑x_1 ↑x) + ∑ x, ∑ x_1, (O0 k ↑x ↑x_1 + O0 k ↑x_1 ↑x) * (O0 k ↑x ↑x_1 + O0 k ↑x_1 ↑x) = 2 * (⟪J2 (RT k), J2 (RT k)⟫ + ⟪J2 (RT k), J2 (sw (RT k))⟫) - ∑ i, ∑ i_1, (O0 k ↑i ↑i_1 + O0 k ↑i_1 ↑i) * (O0 k ↑i ↑i_1 + O0 k ↑i_1 ↑i) -/ ring
    have n:‖J2 (sw Z)‖=‖J2 Z‖:=by simp only [norm_eq_sqrt_real_inner (J2 _),swi,sww]
    have:⟪J2 Z,RE k⟫+⟪J2 (sw Z),RE k⟫=⟪J2 Z,RE k-J2 (RT k)⟫+⟪J2 (sw Z),RE k-J2 (RT k)⟫+⟪J2 Z,J2 (RT k)+J2 (sw (RT k))-J2 (L2 pf w)⟫:=by simp only [inner_sub_right,inner_add_right,z0,swi]; /-> ⊢ ⟪J2 Z, RE k⟫ + ⟪J2 (sw Z), RE k⟫ = ⟪J2 Z, RE k⟫ - ⟪J2 Z, J2 (RT k)⟫ + (⟪J2 (sw Z), RE k⟫ - ⟪J2 Z, J2 (sw (RT k))⟫) + (⟪J2 Z, J2 (RT k)⟫ + ⟪J2 Z, J2 (sw (RT k))⟫ - 0) -/ ring
    rw [this]; grw [abs_add_three,abs_real_inner_le_norm,abs_real_inner_le_norm,abs_real_inner_le_norm,rerr,b,n,nrm]; /-> ⊢ ‖J2 Z‖ * (√(eA k 0) + √(eA k 1) + √(eF k)) + ‖J2 Z‖ * (√(eA k 0) + √(eA k 1) + √(eF k)) + ‖J2 Z‖ * √(2 * NR k - ∑ p ∈ range M, ∑ r ∈ range M, (O0 k p r + O0 k r p) ^ 2) ≤ ‖J2 Z‖ * (2 * (√(eA k 0) + √(eA k 1) + √(eF k)) + √(2 * NR k - ∑ p ∈ range M, ∑ r ∈ range M, (O0 k p r + O0 k r p) ^ 2)) -/ linarith
  have d0:=ddp h k
  --> d0 : 0 < dd k
  have al (s:ℝ):2*s*(D2 (m2 (gg k)) (r2' y)+D2 (m2 (gg k)) (r2' (tr y)))-s^2*ka k≤hP (aQ e) (wQ e) (dd k) y+hP (aQ e) (wQ e) (dd k) (tr y):=by
    have q (a b x d:ℝ) (p:0<d) (l:|x|≤a*b):0≤d*a^2+2*s*x+s^2*(b^2/d):=by
      have:=(neg_le_abs (s*x)).trans ((abs_mul _ _).trans_le (mul_le_mul_of_nonneg_left l (abs_nonneg s)))
      --> this : -(s * x) ≤ |s| * (a * b)
      rw [←sq_abs s]; field_simp; /-> ⊢ 0 * d ≤ d * (d * a ^ 2 + 2 * s * x) + |s| ^ 2 * b ^ 2 -/ nlinarith [sq_nonneg (d*a-|s| *b)]
    have q:=q _ _ _ _ d0 nb
    --> q : 0 ≤ dd k * ‖J2 Z‖ ^ 2 + 2 * s * (⟪J2 Z, RE k⟫ + ⟪J2 (sw Z), RE k⟫) + s ^ 2 * (nrm k ^ 2 / dd k)
    generalize ‖J2 Z‖=t at q zn
    --> t : ℝ;  q : 0 ≤ dd k * t ^ 2 + 2 * s * (⟪J2 Z, RE k⟫ + ⟪J2 (sw Z), RE k⟫) + s ^ 2 * (nrm k ^ 2 / dd k)
    --> zn : t ^ 2 ≤ ∑ p, ∑ r, y (inr p) r ^ 2 + ∑ p, ∑ r, tr y (inr p) r ^ 2
    simp only [hZ,map_sub,swL,inner_sub_left,←re] at q
    --> q : 0 ≤ dd k * t ^ 2 + 2 * s * (⟪J2 ((L2 e) y), RE k⟫ - D2 (m2 (O1 k)) (r2' y) + (⟪J2 ((L2 e) (tr y)), RE k⟫ - D2 (m2 (O1 k)) (tr (r2' y)))) + s ^ 2 * (nrm k ^ 2 / dd k)
    simp only [RE,inner_add_right,show tr (r2' y)=r2' (tr y) from rfl] at q
    --> q : 0 ≤ dd k * t ^ 2 + 2 * s * (⟪J2 ((L2 e) y), AU k⟫ + ⟪J2 ((L2 e) y), J2 (LV (4 * k + 3))⟫ - D2 (m2 (O1 k)) (r2' y) + (⟪J2 ((L2 e) (tr y)), AU k⟫ + ⟪J2 ((L2 e) (tr y)), J2 (LV (4 * k + 3))⟫ - D2 (m2 (O1 k)) (r2' (tr y)))) + s ^ 2 * (nrm k ^ 2 / dd k)
    simp only [hP,aQ,ka,←AUi]
    --> ⊢ … - s ^ 2 * (2 * ⟪J2 (LV (4 * k)), AU k⟫ + 4 * (LR (4 * k + 3) (4 * k + 3) + ∑ p ∈ range M, ∑ r ∈ range M, t0 k p r * (O2 k p r + mW k p r)) + nrm k ^ 2 / dd k) ≤ ∑ r, (aB ((L1 e) fun x => y x r)) ((L1 e) fun x => y x r) + wQ e y / 2 + dd k * ∑ p, ∑ r, y (inr p) r ^ 2 + (∑ r, (aB ((L1 e) fun x => tr y x r)) ((L1 e) fun x => tr y x r) + wQ e (tr y) / 2 + dd k * ∑ p, ∑ r, tr y (inr p) r ^ 2)
    linear_combination q+dd k*zn+aineq h o y k s+aineq h o (tr y) k s+vineq h o i y k (2*s)/2+vineq h o i (tr y) k (2*s)/2
  have:=(fact% h 6) k K
  --> this : 0 < ka k
  generalize D2 (m2 (gg k)) (r2' y)+_=g at al
  --> g : ℝ
  --> al : ∀ (s : ℝ), 2 * s * g - s ^ 2 * ka k ≤ hP (aQ e) (wQ e) (dd k) y + hP (aQ e) (wQ e) (dd k) (tr y)
  --> ⊢ g ^ 2 / ka k ≤ hP (aQ e) (wQ e) (dd k) y + hP (aQ e) (wQ e) (dd k) (tr y)
  exact le_trans (le_of_eq (by field_simp; ring)) (al (g/ka k))
lemma ps2 {f} (h:psd M f) (x):0≤F2 (m2 f) x := (h fun i=>if k:i<M then x ⟨i,k⟩ else 0).trans (le_of_eq (by simp [sum_range,F2,m2]; /-> ⊢ ∑ x_1, ∑ x_2, x x_1 * f ↑x_1 ↑x_2 * x x_2 = ∑ p, ∑ q, f ↑p ↑q * (x p * x q) -/ sp 0 0))
lemma srm (a b:ℕ) (f:ℕ→ℝ):∑ i∈range (a*b),f i=∑ p∈range a,∑ q∈range b,f (p*b+q) := by
  induction a with
  | zero => simp
  | succ a i => rw [Nat.succ_mul,sum_range_add,i,sum_range_succ]
lemma dvm (p q:PM):(p.1*M+q.1)/M=p.1 ∧ (p.1*M+q.1)%M=q.1 := (Nat.div_mod_unique p.pos).2 ⟨by ring,q.2⟩
lemma exx (x:T2 PM) (t:ℝ) (m:0<M):∃ f:ℕ→ℝ,f (M*M)=t ∧ ∀ p q:PM,f (p.1*M+q.1)=x p q :=
  ⟨fun i=>if h:i/M<M then x ⟨_,h⟩ ⟨i%M,Nat.mod_lt _ m⟩ else t,by simp [m],fun p q=>by simp only [dvm]; /-> ⊢ (if h : ↑p < M then x ⟨↑p, ⋯⟩ ⟨↑q, ⋯⟩ else t) = x p q -/ simp⟩
lemma ps4 {f:ℕ→ℕ→ℕ→ℕ→ℝ} (m:0<M) (h:psd (M*M) fun a b=>f (a/M) (a%M) (b/M) (b%M)) (x):0≤F4 (m4 f) x := by
  obtain ⟨g,_,e⟩:=exx x 0 m
  --> g : ℕ → ℝ;  left✝ : g (M * M) = 0;  e : ∀ (p q : PM), g (↑p * M + ↑q) = x p q
  refine (h g).trans (le_of_eq ?_); simp only [srm]; simp only [sum_range,e,dvm,F4,m4]; /-> ⊢ ∑ x_1, ∑ x_2, ∑ x_3, ∑ x_4, x x_1 x_2 * f ↑x_1 ↑x_2 ↑x_3 ↑x_4 * x x_3 x_4 = ∑ p, ∑ r, ∑ q, ∑ s, f ↑p ↑r ↑q ↑s * (x p r * x q s) -/ sp 0 0 0 0
lemma psG {k} (m:0<M) (h:psd (M*M+1) (ZG k)) (x t):0≤F4 (m4 (ZC k)) x+2*t*D2 (m2 fun p q=>ZG k (p*M+q) (M*M)) x+ZG k (M*M) (M*M)*(t*t) := by
  obtain ⟨g,z,e⟩:=exx x t m
  --> g : ℕ → ℝ;  z : g (M * M) = t;  e : ∀ (p q : PM), g (↑p * M + ↑q) = x p q
  have s a:ZG k (M*M) a=ZG k a (M*M):=by simp only [ZG,max_comm,min_comm]
  refine (h g).trans (le_of_eq ?_); simp only [sum_range_succ,srm]; simp only [sum_range,e,z,F4,m4,ZC,D2,m2,s (_*M+_),mul_sum,←add_assoc,←sum_add_distrib]
  --> ⊢ ∑ x_1, ∑ x_2, (∑ x_3, ∑ x_4, x x_1 x_2 * ZG k (↑x_1 * M + ↑x_2) (↑x_3 * M + ↑x_4) * x x_3 x_4 + x x_1 x_2 * ZG k (↑x_1 * M + ↑x_2) (M * M) * t + t * ZG k (↑x_1 * M + ↑x_2) (M * M) * x x_1 x_2) + t * ZG k (M * M) (M * M) * t = ∑ x_1, ∑ x_2, (∑ q, ∑ s, ZG k (↑x_1 * M + ↑x_2) (↑q * M + ↑s) * (x x_1 x_2 * x q s) + 2 * t * (ZG k (↑x_1 * M + ↑x_2) (M * M) * x x_1 x_2)) + ZG k (M * M) (M * M) * (t * t)
  refine congrArg₂ _ ?_ (by ring); sp 0 0; rw [add_assoc]; refine congrArg₂ _ ?_ (by ring); /-> x✝³ : Fin M;  x✝² : x✝³ ∈ univ;  x✝¹ : Fin M;  x✝ : x✝¹ ∈ univ  ⊢ ∑ x_1, ∑ x_2, x x✝³ x✝¹ * ZG k (↑x✝³ * M + ↑x✝¹) (↑x_1 * M + ↑x_2) * x x_1 x_2 = ∑ q, ∑ s, ZG k (↑x✝³ * M + ↑x✝¹) (↑q * M + ↑s) * (x x✝³ x✝¹ * x q s) -/ sp 0 0
lemma fin4 (h:Facts) (on:ON e) (i:∀ p,e (inl p)=ph p) (c:T4 (PM⊕O)) (s:AS c):0≤Sy (hE (fun x=>hb (L1 e x) (L1 e x)) fun y=>VF (L2 e y) (L2 e y)) c+(-8.48-E0)*D4 c c := by
  have m:2≤M:=h.1.1
  have m0:0<M:=by omega
  obtain ⟨o,ho⟩:∃ o:PM,o.1=0:=⟨⟨0,m0⟩,rfl⟩
  obtain ⟨u,hu⟩:∃ o:PM,o.1=1:=⟨⟨1,m⟩,rfl⟩
  obtain ⟨_,_,n3,gp,n1,n2⟩:=h.2.1
  --> left✝¹ : 0 < dv;  left✝ : 0 < dc;  n3 : 0 ≤ lam;  gp : 0 < gam;  n1 : 0 ≤ na;  n2 : 0 ≤ nb
  have di (p q:PM):dl p q=dI p q:=by simp [dl,dI,Fin.ext_iff]
  have d0 (p:PM):dl p 0=dI p o:=by rw [←di,ho]
  have d1 (p:PM):dl p 1=dI p u:=by rw [←di,hu]
  have gap (z:T4 (PM⊕O)) (a:AS z) z0:=sdp (F:=m2 F) (V:=m4 V) (e:= -8.48-E0) a o u z0 (fun j=>dd j) _ (m4 (ZC 1)) (m4 CA) (m4 CB) _ _ _ _ _ na nb lam gam n1 n2 n3 (psG m0 ((fact% h 13) 0 two_pos))
    (fun x=>by simpa using psG m0 ((fact% h 13) 1 one_lt_two) x 0) (ps2 (fact% h 14)) (ps2 (fact% h 15)) (ps2 (fact% h 18))
    (fun x=>by simpa only [F4,m4,DA,di,as4] using ps4 m0 (fact% h 16) x) (ps4 (f:=DB) m0 (fact% h 17))
    (by intros; simp only [m4,m2,CA,Ra,di,d0,d1]; ring) (by intros; simp only [m4,m2,CB,Rb,di,d1]; /-> z : T4 (PM ⊕ O);  a : AS z;  z0 : r4 z o u o u = 0  ⊢ V ↑p✝ ↑r✝ ↑q✝ ↑s✝ - ZC 0 ↑q✝ ↑p✝ ↑r✝ ↑s✝ + ZC 1 ↑q✝ ↑p✝ ↑r✝ ↑s✝ + (RB ↑p✝ ↑q✝ - nb * dI p✝ q✝) * dI r✝ s✝ + lam * dI p✝ u * dI r✝ u * dI q✝ u * dI s✝ u = V ↑p✝ ↑r✝ ↑q✝ ↑s✝ - ZC 0 ↑q✝ ↑p✝ ↑r✝ ↑s✝ + ZC 1 ↑q✝ ↑p✝ ↑r✝ ↑s✝ + RB ↑p✝ ↑q✝ * dI r✝ s✝ - nb * (dI p✝ q✝ * dI r✝ s✝) + lam * (dI p✝ u * dI r✝ u * dI q✝ u * dI s✝ u) -/ ring)
    (by intros; simp only [m4,m2,CG,Ra,Rb,di,d1,sum_range,sum_add_distrib]; ring) (fact% h 19)
  --> gap : ∀ (z : T4 (PM ⊕ O)), AS z → r4 z o u o u = 0 → gam * D4 z z ≤ Lh (m2 F) (m4 V) (-8.48 - E0) (fun j => dd ↑j) z + Lh (m2 F) (m4 V) (-8.48 - E0) (fun j => dd ↑j) (fl z)
  let T g:T4 PM:=m4 fun i j k l=>gg g i k*Ph g j l
  have te:=temple (fun p q:PM=>(fact% h 5) p p.2 q q.2) (F:=m2 F) (V:=m4 V) (by intros; simp only [m4,V]; ring) _ T ka (fact% h 6) (m4 tt) (m4 Hh) (m4 res)
    (by constructor <;> intros <;> simp only [m4,tt] <;> ring) (by ext; simp only [fl,m4,tt]; ring) o u (by simp only [m4,ho,hu]; exact fact% h 11) gam gp
    (by intros; simp only [m4,m2,Hh,Hop,Hsb h,H2b h,ts,tu,Ty,D4,T,sum_range]; ring) (by ext; simp only [m4,res,as4,fl,Pi.smul_apply,Pi.add_apply,smul_eq_mul]; /-> ⊢ (Hh ↑x✝³ ↑x✝² ↑x✝¹ ↑x✝ - Hh ↑x✝² ↑x✝³ ↑x✝¹ ↑x✝ - Hh ↑x✝³ ↑x✝² ↑x✝ ↑x✝¹ + Hh ↑x✝² ↑x✝³ ↑x✝ ↑x✝¹ + Hh ↑x✝¹ ↑x✝ ↑x✝³ ↑x✝² - Hh ↑x✝ ↑x✝¹ ↑x✝³ ↑x✝² - Hh ↑x✝¹ ↑x✝ ↑x✝² ↑x✝³ + Hh ↑x✝ ↑x✝¹ ↑x✝² ↑x✝³) / 4 = 1 / 4 * (Hh ↑x✝³ ↑x✝² ↑x✝¹ ↑x✝ - Hh ↑x✝² ↑x✝³ ↑x✝¹ ↑x✝ - Hh ↑x✝³ ↑x✝² ↑x✝ ↑x✝¹ + Hh ↑x✝² ↑x✝³ ↑x✝ ↑x✝¹ + (Hh ↑x✝¹ ↑x✝ ↑x✝³ ↑x✝² - Hh ↑x✝¹ ↑x✝ ↑x✝² ↑x✝³ - Hh ↑x✝ ↑x✝¹ ↑x✝³ ↑x✝² + Hh ↑x✝ ↑x✝¹ ↑x✝² ↑x✝³)) -/ ring)
    (by simpa only [D4,m4,sum_range,sq] using fact% h 12) gap c s
  --> te : 0 ≤ Lh (m2 F) (m4 V) (-8.48 - E0) (fun j => dd ↑j) c + Lh (m2 F) (m4 V) (-8.48 - E0) (fun j => dd ↑j) (fl c) + 4 * ∑ g ∈ range 2, (D4 (T g) (r4 c) + D4 (T g) (r4 (fl c))) ^ 2 / ka g
  have S:Spec (fun k=>m2 (Ph k)) o:=⟨fun k K j l=>(fact% h 7) k K j j.2 l l.2,fun k K=>by simpa only [sum_range,m2] using (fact% h 8) k K,fun k K j l n=>by
    --> k : ℕ;  K : k < 2;  j l : PM;  n : ¬(j = o ↔ k = 0)  ⊢ m2 (Ph k) j l = 0
    have a:=(fact% h 9) j j.2 l l.2; have b:=(fact% h 10) l l.2
    --> a : Ph 0 ↑j ↑l = 0 ∨ ↑j = 0;  b : Ph 1 0 ↑l = 0
    rw [Fin.ext_iff,ho] at n; unfold m2; clear *-a b n K; /-> n : ¬(↑j = 0 ↔ k = 0)  ⊢ Ph k ↑j ↑l = 0 -/ interval_cases k <;> simp_all⟩
  have A:Sq (aQ e):=IsQ.sq ⟨aB.compl₁₂ (L1 e) (L1 e),fun _=>rfl⟩ fun _=>aBp h _
  have W:Sq (wQ e):=IsQ.sq (.sub ⟨VF.compl₁₂ (L2 e) (L2 e),fun _=>rfl⟩ (.sum fun _=>.sum fun _=>.sum fun _=>.sum fun _=>.mul _ ⟨fun _ _=>rfl,fun _ _=>rfl⟩ ⟨fun _ _=>rfl,fun _ _=>rfl⟩)) fun y=>by simpa using vineq h on i y 0 0
  have b (c:T4 (PM⊕O)) (s:AS c):=S.budget dd (fun k=>(ddp h k).le) A W s
  --> b : ∀ (c : T4 (PM ⊕ O)), AS c → 4 * ∑ k ∈ range 2, hP (aQ e) (wQ e) (dd k) (yy (m2 (Ph k)) c) ≤ hE (aQ e) (wQ e) c + 2 * pen (fun j => if j = o then dd 0 else dd 1) c
  have de (j:PM):(if j=o then dd 0 else dd 1)=dd j:=by simp [dd,Fin.ext_iff,ho]
  have ty k (c:T4 (PM⊕O)):D4 (T k) (r4 c)=D2 (m2 (gg k)) (r2' (yy (m2 (Ph k)) c)):=by simp only [D4,T,m4,r4,D2,m2,r2',yy]; sx; /-> ⊢ ∑ x, ∑ x_1, ∑ x_2, ∑ s, gg k ↑x ↑x_2 * Ph k ↑x_1 ↑s * c (inl x) (inl x_1) (inl x_2) (inl s) = ∑ x, ∑ x_1, ∑ x_2, ∑ i, gg k ↑x ↑x_1 * (Ph k ↑x_2 ↑i * c (inl x) (inl x_2) (inl x_1) (inl i)) -/ sp 0 1 0 0
  have p k (K:k∈range 2):=(show tr (yy (m2 (Ph k)) c)=yy (m2 (Ph k)) (fl c) by ext; unfold tr yy fl; sp 1 0; rw [S.s k (mem_range.1 K)]) ▸ pairI h on i (yy (m2 (Ph k)) c) k (mem_range.1 K)
  --> p : ∀ k ∈ range 2, (D2 (m2 (gg k)) (r2' (yy (m2 (Ph k)) c)) + D2 (m2 (gg k)) (r2' (yy (m2 (Ph k)) (fl c)))) ^ 2 / ka k ≤ hP (aQ e) (wQ e) (dd k) (yy (m2 (Ph k)) c) + hP (aQ e) (wQ e) (dd k) (yy (m2 (Ph k)) (fl c))
  have p:=sum_le_sum p
  --> p : ∑ i ∈ range 2, (D2 (m2 (gg i)) (r2' (yy (m2 (Ph i)) c)) + D2 (m2 (gg i)) (r2' (yy (m2 (Ph i)) (fl c)))) ^ 2 / ka i ≤ ∑ i ∈ range 2, (hP (aQ e) (wQ e) (dd i) (yy (m2 (Ph i)) c) + hP (aQ e) (wQ e) (dd i) (yy (m2 (Ph i)) (fl c)))
  have aq x:aQ e x=hb (L1 e x) (L1 e x)-F2 (m2 F) fun p=>x (inl p):=by
    have this p:⟪J1 (L1 e x),J1 (e p)⟫=x p:=by rw [L1v]; ins; simp only [on _ _]; /-> ⊢ (∑ x_1, x x_1 * if x_1 = p then 1 else 0) = x p -/ simp [-Fintype.sum_sum_type]
    simp only [aQ,aBv,sum_range,←i,this,F2,m2]
  simp only [de,hE,aq,wQ,sum_sub_distrib] at b
  simp only [Lh,hE,ty,D4f] at te; simp only [Sy,hE]; rw [sum_add_distrib] at p
  --> p : … ≤ ∑ x ∈ range 2, hP (aQ e) (wQ e) (dd x) (yy (m2 (Ph x)) c) + ∑ x ∈ range 2, hP (aQ e) (wQ e) (dd x) (yy (m2 (Ph x)) (fl c))
  --> ⊢ (long)
  linear_combination te+4*p+b c s+b _ s.fl
end
end
section
abbrev V4 := NS (Cf 4)
abbrev Pm := Equiv.Perm (Fin 4)
def PE (p:Pm):Cf 4≃L[ℝ]Cf 4 := (LinearEquiv.funCongrLeft ℝ Space p).toContinuousLinearEquiv
lemma PEv (p x):PE p x=x∘p := rfl
def Cp (p:Pm):V4→ₗ[ℝ]V4 := CO (PE p)
lemma Cpv (p f x):(Cp p f).1 x=f.1 (x∘p) := rfl
lemma Cpp (p q f):Cp p (Cp q f)=Cp (p*q) f := rfl
lemma ip4 (p:Pm) (f:Cf 4→ℝ):∫ x:Cf 4,f (x∘p)=∫ x,f x := (volume_measurePreserving_piCongrLeft (fun _=>Space) p).symm.integral_comp' f
lemma a41:Adm volume fun _:Cf 4=>(1:ℝ) := (Pol.const 1).adm
lemma a4n (i:Fin 4) (z):Adm volume fun x:Cf 4=>‖x i-z‖⁻¹ := adm1 (.proj (R:=ℝ) (φ:=fun _:Fin 4=>Space) i) (fun y=>⟨fun _=>y,rfl⟩) z
lemma a4e (i j:Fin 4):Adm volume fun x:Cf 4=>‖x i-x j‖⁻¹ := by
  by_cases h:i=j
  --> h : i = j
  · exact (Pol.const 0).adm.eq (by simp [h])
  --> h : ¬i = j
  · exact (adm1 (.proj (R:=ℝ) (φ:=fun _:Fin 4=>Space) i-.proj j) (fun y=>⟨Pi.single i y,by simp [Ne.symm h]⟩) 0).eq (by simp)
def W4 {w:Cf 4→ℝ} (a:Adm volume w):V4→ₗ[ℝ]V4→ₗ[ℝ]ℝ := (WF a).compl₁₂ nd nd
lemma W4v {w} (a:Adm volume w) (f g):HI (fun x=>w x*(f.1 x*g.1 x)) (W4 a f g) := .of (a.i (nd f) (nd g))
def K4 (i:Fin 4) (k:Fin 3):V4→ₗ[ℝ]V4→ₗ[ℝ]ℝ := (WF a41).compl₁₂ (PD (Pi.single i (ek k))) (PD (Pi.single i (ek k)))
lemma K4v (i k f g):HI (fun x=>1*(pd (Pi.single i (ek k)) f.1 x*pd (Pi.single i (ek k)) g.1 x)) (K4 i k f g) := .of (a41.i (PD _ f) (PD _ g))
def h4 (i:Fin 4):V4→ₗ[ℝ]V4→ₗ[ℝ]ℝ := (1/2:ℝ)•∑ k,K4 i k-(7:ℝ)•W4 (a4n i (RZ 0))-(3:ℝ)•W4 (a4n i (RZ 1))
lemma h4v (i f g):h4 i f g=1/2*∑ k,K4 i k f g-7*W4 (a4n i (RZ 0)) f g-3*W4 (a4n i (RZ 1)) f g := by simp [h4]
def u4 (i j:Fin 4) := W4 (a4e i j)
def n4 := W4 a41
def EF (e:ℝ):V4→ₗ[ℝ]V4→ₗ[ℝ]ℝ := ∑ i,h4 i+∑ i,∑ j∈Iio i,u4 i j+(10-e)•n4
lemma EFv (e f g):EF e f g=∑ i,h4 i f g+∑ i,∑ j∈Iio i,u4 i j f g+(10-e)*n4 f g := by simp [EF]
lemma u4s (i j):u4 i j=u4 j i := by simp only [u4,norm_sub_rev]
lemma sio (f:Fin 4→Fin 4→ℝ):∑ i,∑ j∈Iio i,f i j=f 1 0+f 2 0+f 2 1+f 3 0+f 3 1+f 3 2 := by
  simp [Fin.sum_univ_four,show Iio (0:Fin 4)=∅ by decide,show Iio (1:Fin 4)={0} by decide,show Iio (2:Fin 4)={0,1} by decide,show Iio (3:Fin 4)={0,1,2} by decide,add_assoc]
lemma EFs (e f g):EF e f g=EF e g f := by simp only [EFv,h4v,K4,u4,n4,W4,LinearMap.compl₁₂_apply,WF_s _ (nd f),WF_s _ (PD _ f)]
lemma W4p {w v} (a:Adm volume w) (b:Adm volume v) (p:Pm) (h:∀ x,w x=v (x∘p)) (f g):W4 a (Cp p f) (Cp p g)=W4 b f g := by
  rw [←(W4v b f g).2,←ip4 p]; ic; rw [h]; /-> x : Cf 4  ⊢ v (x ∘ ⇑p) * (↑(nd ((Cp p) f)) x * ↑(nd ((Cp p) g)) x) = v (x ∘ ⇑p) * (↑f (x ∘ ⇑p) * ↑g (x ∘ ⇑p)) -/ rfl
lemma h4p (p:Pm) (i f g):h4 (p i) (Cp p f) (Cp p g)=h4 i f g := by
  rw [h4v,h4v,W4p _ (a4n i (RZ 0)) p fun _=>rfl,W4p _ (a4n i (RZ 1)) p fun _=>rfl]; congr 3
  --> ⊢ ∑ k, ((K4 (p i) k) ((Cp p) f)) ((Cp p) g) = ∑ k, ((K4 i k) f) g
  refine sum_congr rfl fun k _=>?_
  --> k : Fin 3;  x✝ : k ∈ univ  ⊢ ((K4 (p i) k) ((Cp p) f)) ((Cp p) g) = ((K4 i k) f) g
  have:(Pi.single (p i) (ek k):Cf 4)∘p=Pi.single i (ek k):=by funext j; /-> j : Fin 4  ⊢ (Pi.single (p i) (ek k) ∘ ⇑p) j = Pi.single i (ek k) j -/ simp [Pi.single_apply]
  rw [←(K4v i k f g).2,←ip4 p,←(K4v ..).2]; simp only [Cp,CO_v,pd_comp (ni _)]; /-> ⊢ ∫ (x : Fin 4 → Space), 1 * (pd ((PE p) (Pi.single (p i) (ek k))) (↑f) ((PE p) x) * pd ((PE p) (Pi.single (p i) (ek k))) (↑g) ((PE p) x)) = ∫ (x : Cf 4), 1 * (pd (Pi.single i (ek k)) (↑f) (x ∘ ⇑p) * pd (Pi.single i (ek k)) (↑g) (x ∘ ⇑p)) -/ simp only [PEv,this]
lemma u4p (p:Pm) (i j f g):u4 (p i) (p j) (Cp p f) (Cp p g)=u4 i j f g := W4p (a4e (p i) (p j)) (a4e i j) p (fun _=>rfl) f g
def sA:Pm := .swap 0 1
def sB:Pm := .swap 2 3
def sF:Pm := .swap 0 2*.swap 1 3
lemma EFp (p:Pm) (e f g):EF e (Cp p f) (Cp p g)=EF e f g := by
  have d f g:∑ i,∑ j∈Iio i,u4 i j f g=(∑ i,∑ j,u4 i j f g-∑ i,u4 i i f g)/2:=by
    rw [sio]; simp only [Fin.sum_univ_four,u4s 0 1,u4s 0 2,u4s 0 3,u4s 1 2,u4s 1 3,u4s 2 3]; ring
  rw [EFv,EFv,d,d,n4,W4p _ a41 p fun _=>rfl]
  --> ⊢ ∑ i, ((h4 i) ((Cp p) f)) ((Cp p) g) + (∑ i, ∑ j, ((u4 i j) ((Cp p) f)) ((Cp p) g) - ∑ i, ((u4 i i) ((Cp p) f)) ((Cp p) g)) / 2 + (10 - e) * ((W4 a41) f) g = ∑ i, ((h4 i) f) g + (∑ i, ∑ j, ((u4 i j) f) g - ∑ i, ((u4 i i) f) g) / 2 + (10 - e) * ((W4 a41) f) g
  rw [Fintype.sum_equiv p (h4 · f g) (h4 · (Cp p f) (Cp p g)) fun _=>(h4p ..).symm,Fintype.sum_equiv p (fun i=>u4 i i f g) (fun i=>u4 i i (Cp p f) (Cp p g)) fun _=>(u4p ..).symm,
    Fintype.sum_equiv p (∑ j,u4 · j f g) (∑ j,u4 · j (Cp p f) (Cp p g)) fun _=>Fintype.sum_equiv p _ _ fun _=>(u4p ..).symm]
def Ap (f:V4):V4 := f-Cp sB f-Cp sA (f-Cp sB f)
def Pa (f:V4):Prop := Cp sA f= -f ∧ Cp sB f= -f
lemma cAA (f):Cp sA (Cp sA f)=f := by rw [Cpp,show sA*sA=1 by decide]; /-> ⊢ (Cp 1) f = f -/ rfl
lemma cBB (f):Cp sB (Cp sB f)=f := by rw [Cpp,show sB*sB=1 by decide]; rfl
lemma cFF (f):Cp sF (Cp sF f)=f := by rw [Cpp,show sF*sF=1 by decide]; rfl
lemma cBA (f):Cp sB (Cp sA f)=Cp sA (Cp sB f) := by rw [Cpp,Cpp]; congr 2; /-> ⊢ sB * sA = sA * sB -/ decide
lemma cFA (f):Cp sA (Cp sF f)=Cp sF (Cp sB f) := by rw [Cpp,Cpp]; congr 2; /-> ⊢ sA * sF = sF * sB -/ decide
lemma cFB (f):Cp sB (Cp sF f)=Cp sF (Cp sA f) := by rw [Cpp,Cpp]; congr 2; /-> ⊢ sB * sF = sF * sA -/ decide
lemma PaA (f):Pa (Ap f) := by constructor <;> simp only [Ap,map_sub,cBA,cAA,cBB] <;> abel
lemma Pa.ap {f} (h:Pa f):Ap f=(4:ℝ)•f := by simp only [Ap,map_sub,map_neg,h.1,h.2]; /-> ⊢ f - -f - (-f - - -f) = 4 • f -/ module
lemma Pa.fl {f} (h:Pa f):Pa (Cp sF f) := by simp only [Pa,cFA,cFB,h.1,h.2,map_neg,and_self]
lemma Pa.iff (f:V4):Pa f↔Pauli 2 f.1 := by
  constructor
  --> ⊢ Pa f → Pauli 2 ↑f
  · intro h i j a b x
    --> h : Pa f;  i j : Fin 4;  a : i ≠ j;  b : ↑i < 2 ↔ ↑j < 2;  x : Fin 4 → Space
    --> ⊢ ↑f (x ∘ ⇑(Equiv.swap i j)) = -↑f x
    have:Equiv.swap i j=sA ∨ Equiv.swap i j=sB:=by revert i j; /-> ⊢ ∀ (i j : Fin 4), i ≠ j → (↑i < 2 ↔ ↑j < 2) → Equiv.swap i j = sA ∨ Equiv.swap i j = sB -/ decide
    rcases this with e|e <;> rw [e]; /-> e : Equiv.swap i j = sA  ⊢ ↑f (x ∘ ⇑sA) = -↑f x -/ exacts [congr($(h.1).1 x),congr($(h.2).1 x)]
  --> ⊢ Pauli 2 ↑f → Pa f
  · exact fun h=>⟨Subtype.ext (funext (h 0 1 (by decide) (by decide))),Subtype.ext (funext (h 2 3 (by decide) (by decide)))⟩
lemma Cv.ef {F:ℕ→V4} {f} (h:Cv F f) (p:Pa f) (e):Tendsto (fun n=>EF e (Ap (F n)) (Ap (F n))) atTop (𝓝 (4*(4*EF e f f))) := by
  have k:Cv (fun n=>Ap (F n)) (Ap f):=(h.sub (h.comp _)).sub ((h.sub (h.comp _)).comp _)
  rw [show 4*(4*EF e f f)=EF e (Ap f) (Ap f) by rw [p.ap]; /-> ⊢ 4 * (4 * ((EF e) f) f) = ((EF e) (4 • f)) (4 • f) -/ ins]
  --> ⊢ Tendsto (fun n => ((EF e) (Ap (F n))) (Ap (F n))) atTop (𝓝 (((EF e) (Ap f)) (Ap f)))
  simp only [EFv,h4v]
  exact ((tendsto_finset_sum _ fun i _=>(((tendsto_finset_sum _ fun j _=>(k.2 _).wf a41).const_mul _).sub ((k.1.wf (a4n i _)).const_mul _)).sub ((k.1.wf (a4n i _)).const_mul _)).add (tendsto_finset_sum _ fun i _=>tendsto_finset_sum _ fun j _=>k.1.wf (a4e i j))).add ((k.1.wf a41).const_mul _)
lemma n4e (f:V4):∫ x,f.1 x^2=n4 f f := by ic; /-> x : Cf 4  ⊢ ↑f x ^ 2 = 1 * (↑(nd f) x * ↑(nd f) x) -/ simp [sq]
lemma ene (f:V4) (e):(molecule 4 2 nuclei).energy f.1=EF e f f+e*n4 f f := by
  have a:RZ 0=!₂[0,0,-0.63]:=by ext k; /-> k : Fin 3  ⊢ (RZ 0).ofLp k = !₂[0, 0, -0.63].ofLp k -/ fin_cases k <;> simp [RZ,Numerics.Rn]
  have b:RZ 1=!₂[0,0,1.47]:=by ext k; /-> k : Fin 3  ⊢ (RZ 1).ofLp k = !₂[0, 0, 1.47].ofLp k -/ fin_cases k <;> simp [RZ,Numerics.Rn]
  have r:‖RZ 0-RZ 1‖=2.1:=by rw [←sq_eq_sq₀ (by simp) (by norm_num),nsq]; /-> ⊢ ∑ k, (RZ 0 - RZ 1).ofLp k ^ 2 = 2.1 ^ 2 -/ norm_num [RZ,Numerics.Rn,Fin.sum_univ_three]
  refine ((((HI.su fun i=>(((HI.su fun k=>K4v i k f f).cm (1/2)).sub ((W4v (a4n i (RZ 0)) f f).cm 7)).sub ((W4v (a4n i (RZ 1)) f f).cm 3)).add (HI.su fun i=>HI.sum (Iio i) fun j _=>W4v (a4e i j) f f)).add ((W4v a41 f f).cm 10)).eq (fun x=>?_) ?_).2
  --> x : Fin 4 → Space
  --> ⊢ kinetic (molecule 4 2 nuclei).mass (↑f) x + (molecule 4 2 nuclei).potential x * ↑f x ^ 2 = ∑ i, (1 / 2 * ∑ i_1, 1 * (pd (Pi.single i (ek i_1)) (↑f) x * pd (Pi.single i (ek i_1)) (↑f) x) - 7 * (‖x i - RZ 0‖⁻¹ * (↑f x * ↑f x)) - 3 * (‖x i - RZ 1‖⁻¹ * (↑f x * ↑f x))) + ∑ i, ∑ i_1 < i, ‖x i - x i_1‖⁻¹ * (↑f x * ↑f x) + 10 * (1 * (↑f x * ↑f x))
  · simp only [molecule,kinetic,coulomb,nuclei,←a,←b,nuclearRepulsion,List.map,List.sum_cons,List.sum_nil,r,sum_sub_distrib,sio]; simp only [pd,ek,Fin.sum_univ_four,Fin.sum_univ_three]; ring
  --> ⊢ ((EF e) f) f + e * (n4 f) f = ∑ i, (1 / 2 * ∑ i_1, ((K4 i i_1) f) f - 7 * ((W4 ⋯) f) f - 3 * ((W4 ⋯) f) f) + ∑ i, ∑ i_1 < i, ((W4 ⋯) f) f + 10 * ((W4 a41) f) f
  · simp only [EFv,h4v,u4,n4]; /-> ⊢ ∑ x, (1 / 2 * ∑ k, ((K4 x k) f) f - 7 * ((W4 ⋯) f) f - 3 * ((W4 ⋯) f) f) + ∑ i, ∑ j < i, ((W4 ⋯) f) f + (10 - e) * ((W4 a41) f) f + e * ((W4 a41) f) f = ∑ x, (1 / 2 * ∑ k, ((K4 x k) f) f - 7 * ((W4 ⋯) f) f - 3 * ((W4 ⋯) f) f) + ∑ i, ∑ j < i, ((W4 ⋯) f) f + 10 * ((W4 a41) f) f -/ ring
lemma finish (a b:ℝ) (l:∀ f,Pa f→HasCompactSupport f.1→0≤EF a f f) (f) (p:Pa f) (u:EF b f f<0):Claim a ∧ ¬Claim b := by
  have lo:a∈lowerBounds ((molecule 4 2 nuclei).energy '' {ψ|(molecule 4 2 nuclei).IsState ψ}):=by
    rintro _ ⟨f,⟨s,c,p,n⟩,rfl⟩
    --> p✝ : Pa f✝;  u : ((EF b) f✝) f✝ < 0;  f : (Fin 4 → Space) → ℝ;  s : ContDiff ℝ (↑⊤) f
    --> c : HasCompactSupport f;  p : (molecule 4 2 nuclei).Allowed f;  n : ∫ (x : Fin 4 → Space), f x ^ 2 = 1
    --> ⊢ a ≤ (molecule 4 2 nuclei).energy f
    let g:V4:=⟨f,Nice.cs s c⟩
    rw [ene g a,←n4e,n]; /-> ⊢ a ≤ ((EF a) g) g + a * 1 -/ linarith [l g ((Pa.iff g).2 p) c]
  obtain ⟨F,c,s⟩:=cutoff f
  --> F : ℕ → ↥(NS (Cf 4));  c : Cv F f;  s : ∀ (n : ℕ), HasCompactSupport ↑(F n)
  obtain ⟨n,h⟩:=((c.ef p b).eventually_lt_const (u:=0) (by linarith)).exists
  --> n : ℕ;  h : ((EF b) (Ap (F n))) (Ap (F n)) < 0
  have cs:HasCompactSupport (Ap (F n)).1:=
    have:=(s n).sub ((s n).comp_homeomorph (PE sB).toHomeomorph); this.sub (this.comp_homeomorph (PE sA).toHomeomorph)
  have p:=PaA (F n); generalize Ap (F n)=g at h cs p
  --> g : ↥V4;  h : ((EF b) g) g < 0;  cs : HasCompactSupport ↑g;  p : Pa g
  have n0:0<n4 g g:=by
    refine lt_of_le_of_ne (by rw [←n4e]; positivity) fun z=>?_
    --> z : 0 = (n4 g) g  ⊢ False
    have:=l g p cs; simp only [EFv,←z] at this h; /-> this : 0 ≤ ∑ i, ((h4 i) g) g + ∑ i, ∑ j < i, ((u4 i j) g) g + (10 - a) * 0;  h : ∑ i, ((h4 i) g) g + ∑ i, ∑ j < i, ((u4 i j) g) g + (10 - b) * 0 < 0 -/ linarith
  let t:=√(n4 g g)⁻¹
  have t1:n4 (t•g) (t•g)=1:=by ins; /-> ⊢ t * (t * (n4 g) g) = 1 -/ rw [←mul_assoc,Real.mul_self_sqrt (by positivity),inv_mul_cancel₀ n0.ne']
  have st:(molecule 4 2 nuclei).IsState (t•g).1:=⟨(ni _).s,cs.mul_left (f:=fun _=>t),(Pa.iff _).1 (by simp only [Pa,map_smul,p.1,p.2,smul_neg,and_self]),by rw [n4e,t1]⟩
  refine ⟨le_csInf ⟨_,_,st,rfl⟩ lo,not_le.2 ((csInf_le ⟨a,lo⟩ ⟨_,st,rfl⟩).trans_lt ?_)⟩
  --> ⊢ (molecule 4 2 nuclei).energy ↑(t • g) < b
  have t0:0<t:=by positivity
  rw [ene _ b,t1]; ins; /-> ⊢ t * (t * ((EF b) g) g) + b * 1 < b -/ linarith [mul_neg_of_pos_of_neg t0 (mul_neg_of_pos_of_neg t0 h)]
section
open Matrix
def GV (g:Ga 4) (o:g.ok):V4 := ⟨g.ev,o.nice⟩
lemma EFg {g h:Ga 4} (o:g.ok) (p:h.ok) (e):let G:=g.add h; let s (i:Fin 4):Fin 4→ℝ:=Pi.single i 1; let v l z:=Numerics.kV (G.cv l l) (G.dt l z l z)
  EF e (GV g o) (GV h p)=G.S*(∑ i,(3*G.cv (g.A i) (h.A i)+2*G.dt (g.A i) (g.b · i) (h.A i) (h.b · i))+∑ i,(∑ j∈Iio i,v (s i-s j) 0-7*v (s i) (Numerics.Rn 0 ·)-3*v (s i) (Numerics.Rn 1 ·))+(10-e)) := by
  intro G s v; have q:G.ok:=o.add p
  --> G : Ga 4;  s : Fin 4 → Fin 4 → ℝ;  v : (Fin 4 → ℝ) → (Fin 3 → ℝ) → ℝ
  --> ⊢ ((EF e) (GV g o)) (GV h p) = G.S * (∑ i, (3 * G.cv (g.A i) (h.A i) + 2 * G.dt (g.A i) (fun x => g.b x i) (h.A i) fun x => h.b x i) + ∑ i, ((∑ j < i, v (s i - s j) 0 - 7 * v (s i) fun x => Numerics.Rn 0 ↑x) - 3 * v (s i) fun x => Numerics.Rn 1 ↑x) + (10 - e))
  have d {g:Ga 4} (o:g.ok) i k x:pd (Pi.single i (ek k)) g.ev x= -2*xi (g.A i) (g.b k i) k x*g.ev x:=by
    have c j:cl (Pi.single i (ek k):Cf 4) j=if j=k then Pi.single i 1 else 0:=by ext l; simp only [cl,Pi.single_apply]; /-> l : Fin 4  ⊢ (if l = i then ek k else 0).ofLp j = (if j = k then Pi.single i 1 else 0) l -/ split_ifs <;> simp [*]
    have:g.A.col i=g.A i:=congrFun o.1 i
    simp only [(o.ld _).pd g.sm,c]; rw [Fintype.sum_eq_single k fun j h=>by simp [h,xi]]; /-> ⊢ -2 * xi (g.A *ᵥ if k = k then Pi.single i 1 else 0) (g.b k ⬝ᵥ if k = k then Pi.single i 1 else 0) k x * g.ev x = … -/ simp [this]
  have a i k:K4 i k (GV g o) (GV h p)=_:=(K4v ..).2.symm.trans (((q.e2 (g.A i) (g.b k i) k (h.A i) (h.b k i) k).cm 4).eq (fun x=>by simp only [GV,d o,d p,G,Ga.ev_add]; ring) rfl).2
  --> a : ∀ (i : Fin 4) (k : Fin 3), ((K4 i k) (GV g o)) (GV h p) = 4 * (G.S * (G.mu (g.A i) (g.b k i) k * G.mu (h.A i) (h.b k i) k + (if k = k then G.cv (h.A i) (g.A i) else 0) / 2))
  have b i k:W4 (a4n i (RZ k)) (GV g o) (GV h p)=G.S*v (s i) (Numerics.Rn k ·):=((q.v0 (by simp [s]) _).eq (fun x=>by rw [rho,show LM (s i) x=x i by fin_cases i <;> simp [LM,s,Fin.sum_univ_four]]; simp only [G,Ga.ev_add]; rfl) rfl).2
  have c i j (l:j∈Iio i):u4 i j (GV g o) (GV h p)=G.S*v (s i-s j) 0:=((q.v0 (fun h=>by simpa [s,(mem_Iio.1 l).ne'] using congrFun h i) _).eq (fun x=>by simp [GV,G,Ga.ev_add,rho,LM,s,Pi.single_apply,sub_smul]) rfl).2
  have n:n4 (GV g o) (GV h p)=G.S:=(q.e0.eq (fun x=>by simp [GV,G,Ga.ev_add]) rfl).2
  simp only [EFv,h4v,a,b,n,sum_congr rfl (c _),←mul_sum,if_true,q.cs (h.A _) (g.A _),Ga.dt]; simp only [Fin.sum_univ_four,Fin.sum_univ_three]; ring
open Numerics
def g4 (g:ℕ) (p:Pm):Ga 4 := ⟨.of fun i j=>A4 g (p i) (p j),![0,0,fun i=>b4 g (p i)],k4 g⟩
lemma g4o (g p):(g4 g p).ok := Ga.okL _ (fun i k=>L4 g (p i) k) 0.000000000000000000000000000001 (by norm_num) (by simp [g4,A4,sum_range,dl,Fin.val_inj])
def gv (g:ℕ) (p:Pm):V4 := GV _ (g4o g p)
lemma gvp (q p g):Cp q (gv g p)=gv g (p*q⁻¹) := by
  ext x; simp only [Cpv,gv,GV,Ga.ev,Fin.sum_univ_three]
  --> x : Cf 4  ⊢ (long)
  have a (u:Fin 4→ℝ) k:u⬝ᵥcl x k=(u∘q)⬝ᵥcl (x∘q) k:=(Equiv.sum_comp q _).symm
  simp only [dotProduct_comm (cl _ _),a]; simp only [Function.comp_def,mulVec,a]; simp [g4,Function.comp_def]; rfl
def e4p (g h:ℕ) (p:Pm) := e4 g h (p 0) (p 1) (p 2) (p 3)
lemma e4i (g h p):EF E1 (gv g 1) (gv h p)=e4p g h p := by
  rw [gv,gv,EFg]; beta_reduce; unfold e4p e4
  extract_lets q B b J d W m T U
  --> q : ℕ → ℕ;  B : ℕ → ℕ → ℝ;  b : ℕ → ℝ;  J : ℕ → ℕ → ℝ;  d : ℝ;  W : ℕ → ℕ → ℝ;  m : ℕ → ℝ;  T U : ℝ
  --> ⊢ (long)
  have hq (i:Fin 4):q i=p i:=by fin_cases i <;> rfl
  generalize hG:(g4 g 1).add (g4 h p)=G
  --> G : Ga 4;  hG : (g4 g 1).add (g4 h p) = G  ⊢ (long)
  have hA (i j:Fin 4):G.A i j=B i j:=by simp [←hG,Ga.add,g4,B,hq]
  have b0:G.b 0=0 ∧ G.b 1=0 ∧ (G.b 2=fun i=>b i.1) ∧ G.c=k4 g+k4 h:=by simp [←hG,Ga.add,g4,b,hq,funext_iff]
  have hs:∀ (i:Fin 4) (j:Fin 3),(i.succAbove j).1=sk i j:=by unfold sk; /-> ⊢ ∀ (i : Fin 4) (j : Fin 3), ↑(i.succAbove j) = if ↑j < ↑i then ↑j else ↑j + 1 -/ decide
  have hJ (i j:Fin 4):G.A.adjugate i j=J i j:=by
    rw [adjugate_fin_succ_eq_det_submatrix,det_fin_three]; simp only [submatrix_apply,hA,hs,J,Fin.val_zero,Fin.val_one,Fin.val_two]; ring
  have hd:G.A.det=d:=by rw [det_eq_sum_mul_adjugate_row _ 0]; simp only [hA,hJ,d,sum_range]; /-> ⊢ ∑ x, B ↑0 ↑x * J ↑x ↑0 = ∑ i, B 0 ↑i * J (↑i) 0 -/ rfl
  have hW (i j:Fin 4):G.A⁻¹ i j=W i j:=by simp only [Matrix.inv_def,Matrix.smul_apply,hJ,hd,W,Ring.inverse_eq_inv,smul_eq_mul,div_eq_inv_mul]
  have hm:G.A⁻¹*ᵥG.b 2=fun i=>m i.1:=by ext; /-> x✝ : Fin 4  ⊢ (G.A⁻¹ *ᵥ G.b 2) x✝ = m ↑x✝ -/ simp only [mulVec,dotProduct,hW,b0,m,sum_range]
  have mu l z:G.mu l z 0= -z ∧ G.mu l z 1= -z ∧ G.mu l z 2=l⬝ᵥ(fun i=>m i.1)-z:=by simp only [Ga.mu,Ga.cv,hm]; /-> ⊢ l ⬝ᵥ G.A⁻¹ *ᵥ G.b 0 - z = -z ∧ l ⬝ᵥ G.A⁻¹ *ᵥ G.b 1 - z = -z ∧ True -/ simp [b0]
  clear_value W m q
  refine congrArg₂ _ ?_ (congrArg₂ _ (congrArg₂ _ ?_ ?_) rfl)
  --> ⊢ G.S = p32 (Real.pi ^ 4 / d) * Real.exp (∑ i ∈ range 4, b i * m i + (k4 g + k4 h))
  · simp only [Ga.S,Ga.cv,Fin.sum_univ_three,hm,hd]; /-> ⊢ p32 (Real.pi ^ 4 / d) * Real.exp ((G.b 0 ⬝ᵥ G.A⁻¹ *ᵥ G.b 0 + G.b 1 ⬝ᵥ G.A⁻¹ *ᵥ G.b 1 + G.b 2 ⬝ᵥ fun i => m ↑i) + G.c) = … -/ simp [b0,sum_range,dotProduct]
  --> ⊢ ∑ i, (3 * G.cv ((g4 g 1).A i) ((g4 h p).A i) + 2 * G.dt ((g4 g 1).A i) (fun x => (g4 g 1).b x i) ((g4 h p).A i) fun x => (g4 h p).b x i) = T
  · simp only [T,sum_range,Ga.dt,Fin.sum_univ_three,mu,hq]; sp 0; simp [Ga.cv,g4,mulVec,dotProduct,hW,mul_sum,mul_assoc]
  --> ⊢ ∑ i, (∑ j < i, kV (G.cv (Pi.single i 1 - Pi.single j 1) (Pi.single i 1 - Pi.single j 1)) (G.dt (Pi.single i 1 - Pi.single j 1) 0 (Pi.single i 1 - Pi.single j 1) 0) - 7 * kV (G.cv (Pi.single i 1) (Pi.single i 1)) (G.dt (Pi.single i 1) (fun x => Rn 0 ↑x) (Pi.single i 1) fun x => Rn 0 ↑x) - 3 * kV (G.cv (Pi.single i 1) (Pi.single i 1)) (G.dt (Pi.single i 1) (fun x => Rn 1 ↑x) (Pi.single i 1) fun x => Rn 1 ↑x)) = U
  · simp only [U,Ga.dt,Fin.sum_univ_three,mu]; rw [sum_range]; refine sum_congr rfl fun i _=>?_
    --> i : Fin 4;  x✝ : i ∈ univ  ⊢ (long)
    rw [←Nat.Iio_eq_range,←Fin.map_valEmbedding_Iio,sum_map]
    simp [Ga.cv,mulVec_sub,hW,Rn,sq]; sp 0; congr 1; /-> x✝ : x✝¹ ∈ Iio i  ⊢ W ↑i ↑i - W ↑x✝¹ ↑i - (W ↑i ↑x✝¹ - W ↑x✝¹ ↑x✝¹) = W ↑i ↑i + W ↑x✝¹ ↑x✝¹ - W ↑i ↑x✝¹ - W ↑x✝¹ ↑i -/ ring
def Sg (f:V4):V4 := Ap f+Cp sF (Ap f)
lemma upper (h:Facts):∃ f,Pa f ∧ EF E1 f f<0 := by
  have pa f:Pa (Sg f):=by have a:=PaA f; /-> a : Pa (Ap f) -/ simp only [Pa,Sg,map_add,a.1,a.2,a.fl.1,a.fl.2,neg_add,and_self]
  have r f g:EF E1 (Sg f) (Sg g)=8*EF E1 f (Sg g):=by
    have a f:=(EFp sA E1 (Cp sA f) (Sg g)).symm; have b f:=(EFp sB E1 (Cp sB f) (Sg g)).symm; have c f:=(EFp sF E1 (Cp sF f) (Sg g)).symm
    --> a : ∀ (f : ↥V4), ((EF E1) ((Cp sA) f)) (Sg g) = ((EF E1) ((Cp sA) ((Cp sA) f))) ((Cp sA) (Sg g))
    --> b : ∀ (f : ↥V4), ((EF E1) ((Cp sB) f)) (Sg g) = ((EF E1) ((Cp sB) ((Cp sB) f))) ((Cp sB) (Sg g))
    --> c : ∀ (f : ↥V4), ((EF E1) ((Cp sF) f)) (Sg g) = ((EF E1) ((Cp sF) ((Cp sF) f))) ((Cp sF) (Sg g))
    simp only [cAA,cBB,cFF,(pa g).1,(pa g).2,show Cp sF (Sg g)=Sg g by simp only [Sg,map_add,cFF,add_comm]] at a b c
    --> a : ∀ (f : ↥V4), ((EF E1) ((Cp sA) f)) (Sg g) = ((EF E1) f) (-Sg g)
    --> b : ∀ (f : ↥V4), ((EF E1) ((Cp sB) f)) (Sg g) = ((EF E1) f) (-Sg g)
    --> c : ∀ (f : ↥V4), ((EF E1) ((Cp sF) f)) (Sg g) = ((EF E1) f) (Sg g)
    rw [Sg.eq_1 f]; simp only [Ap,map_add,map_sub,LinearMap.add_apply,LinearMap.sub_apply,a,b,c,map_neg]; /-> ⊢ ((EF E1) f) (Sg g) - -((EF E1) f) (Sg g) - (-((EF E1) f) (Sg g) - - -((EF E1) f) (Sg g)) + (((EF E1) f) (Sg g) - -((EF E1) f) (Sg g) - (-((EF E1) f) (Sg g) - - -((EF E1) f) (Sg g))) = 8 * ((EF E1) f) (Sg g) -/ ring
  have e:=iz (f:=E4) (g:=fun g h=>EF E1 (gv g 1) (Sg (gv h 1))) (fun a b=>by linarith [r (gv a 1) (gv b 1),r (gv b 1) (gv a 1),EFs E1 (Sg (gv a 1)) (Sg (gv b 1))]) fun g h l=>by
    --> g h : ℕ;  l : h ≤ g  ⊢ E4 g h = ((EF E1) (gv g 1)) (Sg (gv h 1))
    rw [E4,if_pos l]; simp only [Sg,Ap,map_add,map_sub,gvp,e4i,e4p]
    simp [sA,sB,sF,Equiv.swap_apply_def]; /-> ⊢ e4 g h 0 1 2 3 - e4 g h 1 0 2 3 - e4 g h 0 1 3 2 + e4 g h 1 0 3 2 + e4 g h 2 3 0 1 - e4 g h 3 2 0 1 - e4 g h 2 3 1 0 + e4 g h 3 2 1 0 = e4 g h 0 1 2 3 - e4 g h 0 1 3 2 - (e4 g h 1 0 2 3 - e4 g h 1 0 3 2) + (e4 g h 2 3 0 1 - e4 g h 3 2 0 1 - (e4 g h 2 3 1 0 - e4 g h 3 2 1 0)) -/ ring
  --> e : ∀ (a b : ℕ), E4 (max a b) (min a b) = ((EF E1) (gv a 1)) (Sg (gv b 1))
  refine ⟨∑ g∈range N4,c4 g•Sg (gv g 1),by simp only [Pa,map_sum,map_smul,(pa _).1,(pa _).2,smul_neg,sum_neg_distrib,and_self],?_⟩
  --> ⊢ ((EF E1) (∑ g ∈ range N4, c4 g • Sg (gv g 1))) (∑ g ∈ range N4, c4 g • Sg (gv g 1)) < 0
  refine lt_of_eq_of_lt ?_ (mul_neg_of_pos_of_neg (by norm_num:(0:ℝ)<8) (fact% h 20))
  --> ⊢ … = 8 * ∑ g ∈ range N4, c4 g * ∑ h ∈ range N4, c4 h * E4 (max g h) (min g h)
  ins; simp only [r,e]; sx; /-> ⊢ ∑ x ∈ range N4, ∑ i ∈ range N4, c4 x * (c4 i * (8 * ((EF E1) (gv i 1)) (Sg (gv x 1)))) = ∑ x ∈ range N4, ∑ i ∈ range N4, 8 * (c4 x * (c4 i * ((EF E1) (gv x 1)) (Sg (gv i 1)))) -/ sp 1 0
end
end
section
lemma dec4 {a b c d:Space→ℝ} (A:Dec a) (B:Dec b) (C:Dec c) (D:Dec d):Dec fun x:Cf 4=>a (x 0)*b (x 1)*c (x 2)*d (x 3) :=
  (((A.tp B).tp C).tp D).comp' (fun x:Cf 4=>(((x 0,x 1),x 2),x 3)) (by fun_prop) 1 one_pos fun x=>by
    --> ⊢ ‖x‖ ≤ 1 * ‖(((x 0, x 1), x 2), x 3)‖
    rw [one_mul,pi_norm_le_iff_of_nonneg (norm_nonneg _)]; intro i; /-> i : Fin 4  ⊢ ‖x i‖ ≤ ‖(((x 0, x 1), x 2), x 3)‖ -/ fin_cases i <;> simp [Prod.norm_def]
def p4 (a b c d:Space→ℝ) (x:Cf 4):ℝ := a (x 0)*b (x 1)*c (x 2)*d (x 3)
lemma sm4 (a b c d:V1):ContDiff ℝ (⊤:ℕ∞) (p4 a.1 b.1 c.1 d.1) := by have:=(ni a).s; have:=(ni b).s; have:=(ni c).s; have:=(ni d).s; unfold p4; /-> this✝² : ContDiff ℝ ↑⊤ ↑a;  this✝¹ : ContDiff ℝ ↑⊤ ↑b;  this✝ : ContDiff ℝ ↑⊤ ↑c;  this : ContDiff ℝ ↑⊤ ↑d  ⊢ ContDiff ℝ ↑⊤ fun x => ↑a (x 0) * ↑b (x 1) * ↑c (x 2) * ↑d (x 3) -/ fun_prop
lemma pd4 (a b c d:V1) (v):pd v (p4 a.1 b.1 c.1 d.1)=fun x=>p4 (pd (v 0) a.1) b.1 c.1 d.1 x+p4 a.1 (pd (v 1) b.1) c.1 d.1 x+p4 a.1 b.1 (pd (v 2) c.1) d.1 x+p4 a.1 b.1 c.1 (pd (v 3) d.1) x := by
  have l (a:V1) i:LD (fun x:Cf 4=>a.1 (x i)) (fun x=>pd (v i) a.1 (x i)) v:=fun x=>ldpd (ni a).s (v i) (x i)
  exact LD.pd (fun x=>((((l a 0).mul (l b 1)).mul (l c 2)).mul (l d 3) x).congr_deriv (by unfold p4; ring)) (sm4 ..)
def P4 (a b c d:V1):V4 := ⟨p4 a.1 b.1 c.1 d.1,sm4 ..,dec4 (ni a).d (ni b).d (ni c).d (ni d).d,fun v=>by
  --> ⊢ Dec (pd v (p4 ↑a ↑b ↑c ↑d))
  rw [pd4]; /-> ⊢ Dec fun x => p4 (pd (v 0) ↑a) (↑b) (↑c) (↑d) x + p4 (↑a) (pd (v 1) ↑b) (↑c) (↑d) x + p4 (↑a) (↑b) (pd (v 2) ↑c) (↑d) x + p4 (↑a) (↑b) (↑c) (pd (v 3) ↑d) x -/ refine .add (.add (.add ?_ ?_) ?_) ?_ <;> apply dec4 <;> first | exact (ni _).d | exact (ni _).p _⟩
lemma P4v (a b c d x):(P4 a b c d).1 x=a.1 (x 0)*b.1 (x 1)*c.1 (x 2)*d.1 (x 3) := rfl
lemma i4 (f:S2→ℝ) (c d:Space→ℝ):∫ x:Cf 4,f (x 0,x 1)*c (x 2)*d (x 3)=(∫ x,f x)*(∫ x,c x)*∫ x,d x := by
  have s n (F:Cf n→ℝ) (g:Space→ℝ):∫ x:Cf (n+1),F (fun i=>x i.castSucc)*g (x (.last n))=(∫ x,F x)*∫ x,g x:=by
    rw [mul_comm,←integral_prod_mul]; refine Eq.trans ?_ ((volume_preserving_piFinSuccAbove (fun _=>Space) (.last n)).integral_comp' _)
    --> ⊢ … = ∫ (x : Fin (n + 1) → Space), g ((MeasurableEquiv.piFinSuccAbove (fun x => Space) (Fin.last n)) x).1 * F ((MeasurableEquiv.piFinSuccAbove (fun x => Space) (Fin.last n)) x).2 ∂volume
    ic; simp [mul_comm]; left; /-> x : Cf (n + 1)  ⊢ (F fun i => x i.castSucc) = F (Fin.init x) -/ rfl
  refine (s 3 (fun x=>f (x 0,x 1)*c (x 2)) d).trans (congrArg (·*_) ((s 2 (fun x=>f (x 0,x 1)) c).trans ?_))
  --> ⊢ (∫ (x : Cf 2), f (x 0, x 1)) * ∫ (x : Space), c x = (∫ (x : S2), f x) * ∫ (x : Space), c x
  rw [←int2]; /-> ⊢ (∫ (x : S2), f (![x.1, x.2] 0, ![x.1, x.2] 1)) * ∫ (x : Space), c x = (∫ (x : S2), f x) * ∫ (x : Space), c x -/ rfl
section
variable (a b c d p q r s:V1)
lemma i4b (f:Space→ℝ):∫ x:Cf 4,f (x 0)*(b.1 (x 1)*q.1 (x 1))*(c.1 (x 2)*r.1 (x 2))*(d.1 (x 3)*s.1 (x 3))=(∫ x,f x)*⟪J1 b,J1 q⟫*⟪J1 c,J1 r⟫*⟪J1 d,J1 s⟫ := by
  simp only [J1i]; rw [←integral_prod_mul f]; /-> ⊢ … = ((∫ (z : Space × Space), f z.1 * (↑b z.2 * ↑q z.2) ∂volume.prod volume) * ∫ (x : Space), ↑c x * ↑r x) * ∫ (x : Space), ↑d x * ↑s x -/ exact i4 (fun x=>f x.1*(b.1 x.2*q.1 x.2)) (fun x=>c.1 x*r.1 x) fun x=>d.1 x*s.1 x
lemma n4P:n4 (P4 a b c d) (P4 p q r s)=⟪J1 a,J1 p⟫*⟪J1 b,J1 q⟫*⟪J1 c,J1 r⟫*⟪J1 d,J1 s⟫ := by rw [J1i a,←i4b]; ic; simp only [nd_v,P4v]; /-> x : Cf 4  ⊢ 1 * (↑a (x 0) * ↑b (x 1) * ↑c (x 2) * ↑d (x 3) * (↑p (x 0) * ↑q (x 1) * ↑r (x 2) * ↑s (x 3))) = ↑a (x 0) * ↑p (x 0) * (↑b (x 1) * ↑q (x 1)) * (↑c (x 2) * ↑r (x 2)) * (↑d (x 3) * ↑s (x 3)) -/ ring
lemma h4P:(h4 0+(4.62:ℝ)•n4) (P4 a b c d) (P4 p q r s)=hb a p*⟪J1 b,J1 q⟫*⟪J1 c,J1 r⟫*⟪J1 d,J1 s⟫ := by
  have x z:W4 (a4n 0 z) (P4 a b c d) (P4 p q r s)=WF (admS z) (nd a) (nd p)*⟪J1 b,J1 q⟫*⟪J1 c,J1 r⟫*⟪J1 d,J1 s⟫:=by rw [WF_v,←i4b]; ic; simp only [nd_v,P4v]; /-> x : Cf 4  ⊢ ‖x 0 - z‖⁻¹ * (↑a (x 0) * ↑b (x 1) * ↑c (x 2) * ↑d (x 3) * (↑p (x 0) * ↑q (x 1) * ↑r (x 2) * ↑s (x 3))) = ‖x 0 - z‖⁻¹ * (↑a (x 0) * ↑p (x 0)) * (↑b (x 1) * ↑q (x 1)) * (↑c (x 2) * ↑r (x 2)) * (↑d (x 3) * ↑s (x 3)) -/ ring
  have y k:K4 0 k (P4 a b c d) (P4 p q r s)=IP (PD (ek k) a) (PD (ek k) p)*⟪J1 b,J1 q⟫*⟪J1 c,J1 r⟫*⟪J1 d,J1 s⟫:=by rw [IP,WF_v,←i4b]; ic; simp only [PD_v,P4,pd4]; simp [p4,pd]; /-> x : Cf 4  ⊢ (fderiv ℝ (↑a) (x 0)) (ek k) * ↑b (x 1) * ↑c (x 2) * ↑d (x 3) * ((fderiv ℝ (↑p) (x 0)) (ek k) * ↑q (x 1) * ↑r (x 2) * ↑s (x 3)) = (fderiv ℝ (↑a) (x 0)) (ek k) * (fderiv ℝ (↑p) (x 0)) (ek k) * (↑b (x 1) * ↑q (x 1)) * (↑c (x 2) * ↑r (x 2)) * (↑d (x 3) * ↑s (x 3)) -/ ring
  simp [h4v,x,y,n4P,hb,hk,HF_v,IPJ,Numerics.dl,Numerics.Zn,Fin.sum_univ_three]; ring
lemma u4P:u4 0 1 (P4 a b c d) (P4 p q r s)=VF (tp a b) (tp p q)*⟪J1 c,J1 r⟫*⟪J1 d,J1 s⟫ := by rw [VF,WF_v,J1i,J1i,←i4]; ic; simp only [nd_v,P4v,tp_v]; /-> x : Cf 4  ⊢ ‖x 0 - x 1‖⁻¹ * (↑a (x 0) * ↑b (x 1) * ↑c (x 2) * ↑d (x 3) * (↑p (x 0) * ↑q (x 1) * ↑r (x 2) * ↑s (x 3))) = ‖x 0 - x 1‖⁻¹ * (↑a (x 0) * ↑b (x 1) * (↑p (x 0) * ↑q (x 1))) * (↑c (x 2) * ↑r (x 2)) * (↑d (x 3) * ↑s (x 3)) -/ ring
end
section
variable {ι:Type} [Fintype ι] [DecidableEq ι] {e:ι→V1}
def TV (e:ι→V1) (c:T4 ι):V4 := ∑ i,∑ j,∑ k,∑ l,c i j k l•P4 (e i) (e j) (e k) (e l)
lemma TVv (c x):(TV e c).1 x=∑ i,∑ j,∑ k,∑ l,c i j k l*((e i).1 (x 0)*(e j).1 (x 1)*(e k).1 (x 2)*(e l).1 (x 3)) := by simp [TV,P4v]
macro "tv" : tactic => `(tactic| (ext x; simp [Cpv,TVv,sA,sB,sF,Equiv.swap_apply_def,fl]))
lemma TVa (c):Ap (TV e c)=TV e (as4 c) := by
  have a c:Cp sA (TV e c)=TV e fun i j k l=>c j i k l:=by tv; /-> x✝ : Cf 4  ⊢ ∑ x, ∑ x_1, ∑ x_2, ∑ x_3, c x x_1 x_2 x_3 * (↑(e x) (x✝ 1) * ↑(e x_1) (x✝ 0) * ↑(e x_2) (x✝ 2) * ↑(e x_3) (x✝ 3)) = ∑ i, ∑ j, ∑ k, ∑ l, c j i k l * (↑(e i) (x✝ 0) * ↑(e j) (x✝ 1) * ↑(e k) (x✝ 2) * ↑(e l) (x✝ 3)) -/ sp 1 0 0 0
  have b c:Cp sB (TV e c)=TV e fun i j k l=>c i j l k:=by tv; /-> x✝ : Cf 4  ⊢ ∑ x, ∑ x_1, ∑ x_2, ∑ x_3, c x x_1 x_2 x_3 * (↑(e x) (x✝ 0) * ↑(e x_1) (x✝ 1) * ↑(e x_2) (x✝ 3) * ↑(e x_3) (x✝ 2)) = ∑ i, ∑ j, ∑ k, ∑ l, c i j l k * (↑(e i) (x✝ 0) * ↑(e j) (x✝ 1) * ↑(e k) (x✝ 2) * ↑(e l) (x✝ 3)) -/ sp 0 0 1 0
  simp only [Ap,map_sub,a,b]; simp only [TV,as4,sub_smul,add_smul,sum_add_distrib,sum_sub_distrib]; abel
lemma EFT (o:ON e) (c) (p:Pa (TV e c)) (E):EF E (TV e c) (TV e c)=hE (fun x=>hb (L1 e x) (L1 e x)) (fun y=>VF (L2 e y) (L2 e y)) c+hE (fun x=>hb (L1 e x) (L1 e x)) (fun y=>VF (L2 e y) (L2 e y)) (fl c)+(-8.48-E)*D4 c c := by
  have n c:n4 (TV e c) (TV e c)=D4 c c:=by unfold TV; ins; /-> ⊢ ∑ x, ∑ x_1, ∑ x_2, ∑ x_3, c x x_1 x_2 x_3 * ∑ x_4, ∑ x_5, ∑ x_6, ∑ x_7, c x_4 x_5 x_6 x_7 * (n4 (P4 (e x_4) (e x_5) (e x_6) (e x_7))) (P4 (e x) (e x_1) (e x_2) (e x_3)) = D4 c c -/ simp [n4P,o _ _,D4]
  have h c:(h4 0+(4.62:ℝ)•n4) (TV e c) (TV e c)=∑ j,∑ k,∑ l,hb (L1 e (c · j k l)) (L1 e (c · j k l)):=by
    simp only [TV,L1v]; ins; simp only [h4P]; simp [o _ _]; /-> ⊢ ∑ x, ∑ x_1, ∑ x_2, ∑ x_3, c x x_1 x_2 x_3 * ∑ x_4, c x_4 x_1 x_2 x_3 * (hb (e x_4)) (e x) = ∑ x, ∑ x_1, ∑ x_2, ∑ x_3, c x_3 x x_1 x_2 * ∑ x_4, c x_4 x x_1 x_2 * (hb (e x_4)) (e x_3) -/ sp 1 1 1 0
  have u c:u4 0 1 (TV e c) (TV e c)=∑ k,∑ l,VF (L2 e (c · · k l)) (L2 e (c · · k l)):=by
    simp only [TV,L2v]; ins; simp [u4P,o _ _]; /-> ⊢ ∑ x, ∑ x_1, ∑ x_2, ∑ x_3, c x x_1 x_2 x_3 * ∑ x_4, ∑ x_5, c x_4 x_5 x_2 x_3 * (VF ((tp (e x_4)) (e x_5))) ((tp (e x)) (e x_1)) = ∑ x, ∑ x_1, ∑ x_2, ∑ x_3, c x_2 x_3 x x_1 * ∑ x_4, ∑ x_5, c x_4 x_5 x x_1 * (VF ((tp (e x_4)) (e x_5))) ((tp (e x_2)) (e x_3)) -/ sp 2 2 0 0
  have v c:u4 0 2 (TV e c) (TV e c)=∑ j,∑ l,VF (L2 e (c · j · l)) (L2 e (c · j · l)):=by
    rw [←u4p (.swap 1 2),show Cp (.swap 1 2) (TV e c)=TV e fun i j k l=>c i k j l by tv; sp 0 1 0 0]; /-> ⊢ ((u4 ((Equiv.swap 1 2) 0) ((Equiv.swap 1 2) 2)) (TV e fun i j k l => c i k j l)) (TV e fun i j k l => c i k j l) = … -/ exact u _
  have n':=n c; have n2:=n (fl c); rw [D4f] at n2
  --> n' : (n4 (TV e c)) (TV e c) = D4 c c;  n2 : (n4 (TV e (fl c))) (TV e (fl c)) = D4 c c
  rw [hE,hE,←h c,←h (fl c),←u c,←u (fl c),←v c,←v (fl c)]
  --> ⊢ ((EF E) (TV e c)) (TV e c) = 2 * ((h4 0 + 4.62 • n4) (TV e c)) (TV e c) + ((u4 0 1) (TV e c)) (TV e c) + 2 * ((u4 0 2) (TV e c)) (TV e c) + (2 * ((h4 0 + 4.62 • n4) (TV e (fl c))) (TV e (fl c)) + ((u4 0 1) (TV e (fl c))) (TV e (fl c)) + 2 * ((u4 0 2) (TV e (fl c))) (TV e (fl c))) + (-8.48 - E) * D4 c c
  simp only [LinearMap.add_apply,LinearMap.smul_apply,smul_eq_mul,EFv,n',n2]
  --> ⊢ ∑ i, ((h4 i) (TV e c)) (TV e c) + ∑ i, ∑ j < i, ((u4 i j) (TV e c)) (TV e c) + (10 - E) * D4 c c = 2 * (((h4 0) (TV e c)) (TV e c) + 4.62 * D4 c c) + ((u4 0 1) (TV e c)) (TV e c) + 2 * ((u4 0 2) (TV e c)) (TV e c) + (2 * (((h4 0) (TV e (fl c))) (TV e (fl c)) + 4.62 * D4 c c) + … + …) + (-8.48 - E) * D4 c c
  rw [←show Cp sF (TV e c)=TV e (fl c) by tv; /-> x✝ : Cf 4  ⊢ ∑ x, ∑ x_1, ∑ x_2, ∑ x_3, c x x_1 x_2 x_3 * (↑(e x) (x✝ 2) * ↑(e x_1) (x✝ 3) * ↑(e x_2) (x✝ 0) * ↑(e x_3) (x✝ 1)) = ∑ i, ∑ j, ∑ k, ∑ l, c k l i j * (↑(e i) (x✝ 0) * ↑(e j) (x✝ 1) * ↑(e k) (x✝ 2) * ↑(e l) (x✝ 3)) -/ sp 2 2 0 0]
  --> ⊢ … = … + (2 * (((h4 0) ((Cp sF) (TV e c))) ((Cp sF) (TV e c)) + 4.62 * D4 c c) + ((u4 0 1) ((Cp sF) (TV e c))) ((Cp sF) (TV e c)) + 2 * ((u4 0 2) ((Cp sF) (TV e c))) ((Cp sF) (TV e c))) + (-8.48 - E) * D4 c c
  generalize TV e c=f at p
  --> f : ↥V4;  p : Pa f
  --> ⊢ ∑ i, ((h4 i) f) f + ∑ i, ∑ j < i, ((u4 i j) f) f + (10 - E) * D4 c c = 2 * (((h4 0) f) f + 4.62 * D4 c c) + ((u4 0 1) f) f + 2 * ((u4 0 2) f) f + (2 * (((h4 0) ((Cp sF) f)) ((Cp sF) f) + 4.62 * D4 c c) + ((u4 0 1) ((Cp sF) f)) ((Cp sF) f) + 2 * ((u4 0 2) ((Cp sF) f)) ((Cp sF) f)) + (-8.48 - E) * D4 c c
  have a1:h4 1 _ _=_:=h4p sA 0 f f; have a2:h4 3 _ _=_:=h4p sB 2 f f; have a3:h4 0 _ _=_:=h4p sF 2 f f
  --> a1 : ((h4 1) ((Cp sA) f)) ((Cp sA) f) = ((h4 0) f) f
  --> a2 : ((h4 3) ((Cp sB) f)) ((Cp sB) f) = ((h4 2) f) f
  --> a3 : ((h4 0) ((Cp sF) f)) ((Cp sF) f) = ((h4 2) f) f
  have b1:u4 0 1 _ _=_:=u4p sF 2 3 f f; have b2:u4 0 2 _ _=_:=u4p sF 2 0 f f
  --> b1 : ((u4 0 1) ((Cp sF) f)) ((Cp sF) f) = ((u4 2 3) f) f
  --> b2 : ((u4 0 2) ((Cp sF) f)) ((Cp sF) f) = ((u4 2 0) f) f
  have b3:u4 2 1 _ _=_:=u4p sA 2 0 f f; have b4:u4 3 0 _ _=_:=u4p sB 2 0 f f; have b5:u4 3 1 _ _=_:=u4p sB 2 1 f f
  --> b3 : ((u4 2 1) ((Cp sA) f)) ((Cp sA) f) = ((u4 2 0) f) f
  --> b4 : ((u4 3 0) ((Cp sB) f)) ((Cp sB) f) = ((u4 2 0) f) f
  --> b5 : ((u4 3 1) ((Cp sB) f)) ((Cp sB) f) = ((u4 2 1) f) f
  simp only [p.1,p.2,map_neg,LinearMap.neg_apply,neg_neg] at a1 a2 b3 b4 b5
  --> a1 : ((h4 1) f) f = ((h4 0) f) f;  a2 : ((h4 3) f) f = ((h4 2) f) f
  --> b3 : ((u4 2 1) f) f = ((u4 2 0) f) f;  b4 : ((u4 3 0) f) f = ((u4 2 0) f) f
  --> b5 : ((u4 3 1) f) f = ((u4 2 1) f) f
  rw [sio,Fin.sum_univ_four,a1,a2,a3,b1,b2,b5,b3,b4,u4s 1 0,u4s 2 0,u4s 3 2]; /-> ⊢ ((h4 0) f) f + ((h4 0) f) f + ((h4 2) f) f + ((h4 2) f) f + (((u4 0 1) f) f + ((u4 0 2) f) f + ((u4 0 2) f) f + ((u4 0 2) f) f + ((u4 0 2) f) f + ((u4 2 3) f) f) + (10 - E) * D4 c c = … + (2 * (((h4 2) f) f + 4.62 * D4 c c) + ((u4 2 3) f) f + 2 * ((u4 0 2) f) f) + (-8.48 - E) * D4 c c -/ ring
end
def TW:Submodule ℝ (Cf 4→ℝ) where
  carrier:={f|∃ s:Finset V1,∀ (ι:Type) [Fintype ι] (e:ι→V1),(∀ f∈s,∃ c:ι→ℝ,∑ i,c i•e i=f)→∃ c,f=(TV e c).1}
  zero_mem':=⟨∅,fun _ _ e _=>⟨0,by simp [TV]⟩⟩
  add_mem':=by
    --> ⊢ ∀ {a b : Cf 4 → ℝ}, a ∈ {f | ∃ s, ∀ (ι : Type) [inst : Fintype ι] (e : ι → ↥V1), (∀ f ∈ s, ∃ c, ∑ i, c i • e i = f) → ∃ c, f = ↑(TV e c)} → b ∈ {f | ∃ s, ∀ (ι : Type) [inst : Fintype ι] (e : ι → ↥V1), (∀ f ∈ s, ∃ c, ∑ i, c i • e i = f) → ∃ c, f = ↑(TV e c)} → a + b ∈ {f | ∃ s, ∀ (ι : Type) [inst : Fintype ι] (e : ι → ↥V1), (∀ f ∈ s, ∃ c, ∑ i, c i • e i = f) → ∃ c, f = ↑(TV e c)}
    classical
    rintro f g ⟨s,a⟩ ⟨t,b⟩; refine ⟨s∪t,fun ι _ e h=>?_⟩
    --> f g : Cf 4 → ℝ;  s : Finset ↥V1
    --> a : ∀ (ι : Type) [inst : Fintype ι] (e : ι → ↥V1), (∀ f ∈ s, ∃ c, ∑ i, c i • e i = f) → ∃ c, f = ↑(TV e c)
    --> t : Finset ↥V1
    --> b : ∀ (ι : Type) [inst : Fintype ι] (e : ι → ↥V1), (∀ f ∈ t, ∃ c, ∑ i, c i • e i = f) → ∃ c, g = ↑(TV e c)
    --> ι : Type;  x✝ : Fintype ι;  e : ι → ↥V1;  h : ∀ f ∈ s ∪ t, ∃ c, ∑ i, c i • e i = f
    --> ⊢ ∃ c, f + g = ↑(TV e c)
    obtain ⟨c,rfl⟩:=a ι e fun f m=>h f (by simp [m]); obtain ⟨d,rfl⟩:=b ι e fun f m=>h f (by simp [m])
    --> c : T4 ι
    --> a : ∀ (ι_1 : Type) [inst : Fintype ι_1] (e_1 : ι_1 → ↥V1), (∀ f ∈ s, ∃ c, ∑ i, c i • e_1 i = f) → ∃ c_1, ↑(TV e c) = ↑(TV e_1 c_1)
    --> d : T4 ι
    --> b : ∀ (ι_1 : Type) [inst : Fintype ι_1] (e_1 : ι_1 → ↥V1), (∀ f ∈ t, ∃ c, ∑ i, c i • e_1 i = f) → ∃ c, ↑(TV e d) = ↑(TV e_1 c)
    --> ⊢ ∃ c_1, ↑(TV e c) + ↑(TV e d) = ↑(TV e c_1)
    exact ⟨c+d,by simp [TV,add_smul,sum_add_distrib]⟩
  smul_mem':=by
    --> ⊢ ∀ (c : ℝ) {x : Cf 4 → ℝ}, x ∈ {f | ∃ s, ∀ (ι : Type) [inst : Fintype ι] (e : ι → ↥V1), (∀ f ∈ s, ∃ c, ∑ i, c i • e i = f) → ∃ c, f = ↑(TV e c)} → c • x ∈ {f | ∃ s, ∀ (ι : Type) [inst : Fintype ι] (e : ι → ↥V1), (∀ f ∈ s, ∃ c, ∑ i, c i • e i = f) → ∃ c, f = ↑(TV e c)}
    rintro r f ⟨s,a⟩; refine ⟨s,fun ι _ e h=>?_⟩; obtain ⟨c,rfl⟩:=a ι e h
    --> r : ℝ;  s : Finset ↥V1;  ι : Type;  x✝ : Fintype ι;  e : ι → ↥V1
    --> h : ∀ f ∈ s, ∃ c, ∑ i, c i • e i = f;  c : T4 ι
    --> a : ∀ (ι_1 : Type) [inst : Fintype ι_1] (e_1 : ι_1 → ↥V1), (∀ f ∈ s, ∃ c, ∑ i, c i • e_1 i = f) → ∃ c_1, ↑(TV e c) = ↑(TV e_1 c_1)
    --> ⊢ ∃ c_1, r • ↑(TV e c) = ↑(TV e c_1)
    exact ⟨r•c,by simp [TV,mul_smul,smul_sum]⟩
lemma TWm (a:Fin 4→V1):(P4 (a 0) (a 1) (a 2) (a 3)).1∈TW := by
  classical
  refine ⟨univ.image a,fun ι _ e h=>?_⟩
  --> ι : Type;  x✝ : Fintype ι;  e : ι → ↥V1;  h : ∀ f ∈ image a univ, ∃ c, ∑ i, c i • e i = f
  --> ⊢ ∃ c, ↑(P4 (a 0) (a 1) (a 2) (a 3)) = ↑(TV e c)
  choose c h using fun i=>h (a i) (by simp)
  --> c : Fin 4 → ι → ℝ;  h : ∀ (i : Fin 4), ∑ i_1, c i i_1 • e i_1 = a i
  refine ⟨fun i j k l=>c 0 i*c 1 j*c 2 k*c 3 l,?_⟩; ext x; simp [TVv,P4v,←h]; sx; /-> x : Cf 4  ⊢ ∑ x_1, ∑ x_2, ∑ x_3, ∑ i, c 0 i * ↑(e i) (x 0) * (c 1 x_3 * ↑(e x_3) (x 1)) * (c 2 x_2 * ↑(e x_2) (x 2)) * (c 3 x_1 * ↑(e x_1) (x 3)) = ∑ i, ∑ j, ∑ k, ∑ l, c 0 i * c 1 j * c 2 k * c 3 l * (↑(e i) (x 0) * ↑(e j) (x 1) * ↑(e k) (x 2) * ↑(e l) (x 3)) -/ sp 3 2 1 0
lemma lower (h:Facts) (f:V4) (p:Pa f) (c:HasCompactSupport f.1):0≤EF Numerics.E0 f f := by
  obtain ⟨R,r0,r⟩:=(IsCompact.isBounded c).exists_pos_norm_le
  --> R : ℝ;  r0 : R > 0;  r : ∀ x ∈ tsupport ↑f, ‖x‖ ≤ R
  let b:ContDiffBump (0:Space):=⟨R,R+1,r0,by simp⟩
  let B:V1:=⟨b,Nice.cs b.contDiff b.hasCompactSupport⟩
  have bv x:(P4 B B B B).1 x=∏ i,b (x i):=by rw [Fin.prod_univ_four]; /-> ⊢ ↑(P4 B B B B) x = ↑b (x 0) * ↑b (x 1) * ↑b (x 2) * ↑b (x 3) -/ rfl
  obtain ⟨F,v,m⟩:=density f c (P4 B B B B) (.intro (isCompact_univ_pi fun _=>b.hasCompactSupport) fun x n=>by
    --> x : Cf 4;  n : x ∉ Set.univ.pi fun x => tsupport ↑b  ⊢ ↑(P4 B B B B) x = 0
    rw [bv]; obtain ⟨i,n⟩:=not_forall.1 (mt Set.mem_univ_pi.2 n); exact prod_eq_zero (mem_univ i) (image_eq_zero_of_notMem_tsupport n)) (by
    --> ⊢ (fun x => ↑(P4 B B B B) x * ↑f x) = ↑f
    ext x; by_cases z:f.1 x=0; /-> x : Cf 4;  z : ↑f x = 0  ⊢ ↑(P4 B B B B) x * ↑f x = ↑f x -/ simp [z]
    --> x : Cf 4;  z : ¬↑f x = 0  ⊢ ↑(P4 B B B B) x * ↑f x = ↑f x
    rw [bv,prod_eq_one fun i _=>b.one_of_mem_closedBall (by simpa using (norm_le_pi_norm x i).trans (r x (subset_closure z))),one_mul]) TW fun l=>by
    --> l : Cf 4 →L[ℝ] ℝ  ⊢ (fun x => ↑(P4 B B B B) x * Real.exp (l x)) ∈ TW
    convert TWm fun i=>⟨fun x=>b x*Real.exp ((l∘L .single ℝ (fun _=>Space) i) x),Nice.cs (b.contDiff.mul (ContinuousLinearMap.contDiff _).exp) b.hasCompactSupport.mul_right⟩ using 1
    --> ⊢ … = ↑(P4 ⟨fun x => ↑b x * Real.exp ((l ∘SL ContinuousLinearMap.single ℝ (fun x => Space) 0) x), ⋯⟩ ⟨fun x => ↑b x * Real.exp ((l ∘SL ContinuousLinearMap.single ℝ (fun x => Space) 1) x), ⋯⟩ ⟨fun x => ↑b x * Real.exp ((l ∘SL ContinuousLinearMap.single ℝ (fun x => Space) 2) x), ⋯⟩ ⟨fun x => ↑b x * Real.exp ((l ∘SL ContinuousLinearMap.single ℝ (fun x => Space) 3) x), ⋯⟩)
    ext x; rw [←ContinuousLinearMap.sum_comp_single _ _ l x]; simp only [P4,p4,B,Fin.sum_univ_four,Real.exp_add]; /-> x : Cf 4  ⊢ (long) -/ ring
  --> F : ℕ → ↥(NS (Cf 4));  v : Cv F f;  m : ∀ (n : ℕ), ↑(F n) ∈ TW
  have:=ge_of_tendsto' (b:=0) (v.ef p Numerics.E0) fun n=>by
    --> n : ℕ  ⊢ 0 ≤ ((EF Numerics.E0) (Ap (F n))) (Ap (F n))
    obtain ⟨s,a⟩:=m n
    --> s : Finset ↥V1
    --> a : ∀ (ι : Type) [inst : Fintype ι] (e : ι → ↥V1), (∀ f ∈ s, ∃ c, ∑ i, c i • e i = f) → ∃ c, ↑(F n) = ↑(TV e c)
    obtain ⟨k,e,i,o,w⟩:=onext J1 (fun f g h=>Subtype.ext (((ni f).s.continuous.ae_eq_iff_eq volume (ni g).s.continuous).1 ((MemLp.toLp_eq_toLp_iff (ni f).d.l2 (ni g).d.l2).1 h))) pf (phon h) s
    --> k : ℕ;  e : PM ⊕ Fin k → ↥V1;  i : ∀ (p : PM), e (Sum.inl p) = pf p
    --> o : Orthonormal ℝ fun p => J1 (e p);  w : ∀ f ∈ s, ∃ c, ∑ i, c i • e i = f
    obtain ⟨c,q⟩:=a _ e w
    --> c : T4 (PM ⊕ Fin k);  q : ↑(F n) = ↑(TV e c)
    have o:ON e:=orthonormal_iff_ite.1 o
    have p:=PaA (TV e c); rw [TVa] at p
    --> p : Pa (TV e (as4 c))
    rw [Subtype.ext q,TVa,EFT o _ p]; /-> ⊢ 0 ≤ hE (fun x => (hb ((L1 e) x)) ((L1 e) x)) (fun y => (VF ((L2 e) y)) ((L2 e) y)) (as4 c) + hE (fun x => (hb ((L1 e) x)) ((L1 e) x)) (fun y => (VF ((L2 e) y)) ((L2 e) y)) (fl (as4 c)) + (-8.48 - Numerics.E0) * D4 (as4 c) (as4 c) -/ exact fin4 h o i _ (AS4 c)
  --> this : 0 ≤ 4 * (4 * ((EF Numerics.E0) f) f)
  linarith
lemma both (h:Facts):Claim Numerics.E0 ∧ ¬Claim Numerics.E1 := let ⟨f,p,u⟩:=upper h; finish _ _ (lower h) f p u
end
theorem main : Facts → Claim (-49.932617) ∧ ¬Claim (-49.926816) :=
  fun h => both h
```
